# BeHO far from a surface: bounds proved in Lean

## Problem

I want rigorous lower and upper bounds on the energy of interaction between a distant surface and the radical BeHO (SMILES [BeH][O]), in hartree. A perfect conductor fills the half-space z ≤ 0, where the wave function vanishes, and the lowest nucleus is at z = 15 bohr. Each charge q has an instantaneous mirror image of charge −q, and the energy includes half of the Coulomb energy between all the charges and all the images. The interaction is the lowest energy with the surface minus that without it. Otherwise the Hamiltonian is the nonrelativistic Coulomb one, with fixed point nuclei, and the energy includes their repulsion. The Lean file below gives their positions in bohr.

## Result

The exact value is between -10.18780 and 10.13891.

## The claim in Lean 4

```lean
import Mathlib

open MeasureTheory

abbrev Space := EuclideanSpace ℝ (Fin 3)

/-- `N` quantum particles: their masses, their potential energy, and a condition on their wave function. -/
structure Particles (N : ℕ) where
  mass : Fin N → ℝ
  potential : (Fin N → Space) → ℝ
  Allowed : ((Fin N → Space) → ℝ) → Prop

def Particles.IsState {N : ℕ} (S : Particles N) (ψ : (Fin N → Space) → ℝ) : Prop :=
  ContDiff ℝ (⊤ : ℕ∞) ψ ∧ HasCompactSupport ψ ∧ S.Allowed ψ ∧ ∫ x, ψ x ^ 2 = 1

noncomputable def kinetic {N : ℕ} (mass : Fin N → ℝ) (ψ : (Fin N → Space) → ℝ)
    (x : Fin N → Space) : ℝ :=
  ∑ i, ∑ k, fderiv ℝ ψ x (Pi.single i (EuclideanSpace.single k 1)) ^ 2 / (2 * mass i)

noncomputable def Particles.energy {N : ℕ} (S : Particles N) (ψ : (Fin N → Space) → ℝ) : ℝ :=
  ∫ x, (kinetic S.mass ψ x + S.potential x * ψ x ^ 2)

noncomputable def Particles.groundEnergy {N : ℕ} (S : Particles N) : ℝ :=
  sInf (S.energy '' {ψ | S.IsState ψ})

/-- The Pauli principle for electrons, of which the first `up` have spin up and the rest spin down. -/
def Pauli {N : ℕ} (up : ℕ) (ψ : (Fin N → Space) → ℝ) : Prop :=
  ∀ i j : Fin N, i ≠ j → (i.val < up ↔ j.val < up) → ∀ x, ψ (x ∘ Equiv.swap i j) = -ψ x

/-- The Coulomb energy of electrons at `x`, among nuclei given as (charge, position). -/
noncomputable def coulomb {N : ℕ} (nuclei : List (ℝ × Space)) (x : Fin N → Space) : ℝ :=
  ∑ i, ((∑ j ∈ Finset.Iio i, 1 / ‖x i - x j‖) - (nuclei.map fun n => n.1 / ‖x i - n.2‖).sum)

/-- The Coulomb repulsion of the nuclei, with each pair counted once. -/
noncomputable def nuclearRepulsion : List (ℝ × Space) → ℝ
  | [] => 0
  | n :: rest => (rest.map fun m => n.1 * m.1 / ‖n.2 - m.2‖).sum + nuclearRepulsion rest

/-- `N` electrons, `up` of them with spin up, among fixed nuclei. -/
noncomputable def molecule (N up : ℕ) (nuclei : List (ℝ × Space)) : Particles N where
  mass _ := 1
  potential x := coulomb nuclei x + nuclearRepulsion nuclei
  Allowed := Pauli up

/-- The same particles, with a further condition on their wave function. -/
def Particles.restrict {N : ℕ} (S : Particles N) (P : ((Fin N → Space) → ℝ) → Prop) : Particles N :=
  { S with Allowed := fun ψ => S.Allowed ψ ∧ P ψ }

/-- The same particles, with `V` added to their potential energy. -/
def Particles.perturb {N : ℕ} (S : Particles N) (V : (Fin N → Space) → ℝ) : Particles N :=
  { S with potential := fun x => S.potential x + V x }

/-- The energy levels, by the min-max principle. They are counted from 0, with multiplicity. -/
noncomputable def Particles.level {N : ℕ} (S : Particles N) (k : ℕ) : ℝ :=
  sInf {E | ∃ ψ : Fin (k + 1) → (Fin N → Space) → ℝ, ∀ c : Fin (k + 1) → ℝ, ∑ a, c a ^ 2 = 1 →
    S.IsState (∑ a, c a • ψ a) ∧ S.energy (∑ a, c a • ψ a) ≤ E}

noncomputable def mean {N : ℕ} (f ψ : (Fin N → Space) → ℝ) : ℝ :=
  ∫ x, f x * ψ x ^ 2

/-- The value of `A` in the ground state, or its least value if there are several: the lower limit of
`A ψ` as the energy of `ψ` tends to the lowest. -/
noncomputable def Particles.groundValue {N : ℕ} (S : Particles N) (A : ((Fin N → Space) → ℝ) → ℝ) : ℝ :=
  sSup {a | ∃ ε > 0, ∀ ψ, S.IsState ψ → S.energy ψ ≤ S.groundEnergy + ε → a ≤ A ψ}

/-- The same particles, kept inside `region` by a hard wall. -/
def Particles.confine {N : ℕ} (S : Particles N) (region : Set Space) : Particles N :=
  S.restrict fun ψ => ∀ x, ψ x ≠ 0 → ∀ i, x i ∈ region

/-- The energy of the nuclei, and of electrons at `x`, with their images in a conductor that fills z ≤ 0. -/
noncomputable def imageEnergy {N : ℕ} (nuclei : List (ℝ × Space)) (x : Fin N → Space) : ℝ :=
  let charges : List (ℝ × Space) := nuclei ++ List.ofFn fun i => (-1, x i)
  (charges.map fun a =>
    (charges.map fun b => a.1 * -b.1 / ‖a.2 - !₂[b.2 0, b.2 1, -b.2 2]‖).sum).sum / 2

/-- `molecule` above a surface that its electrons can't enter. The images are `κ` times a conductor's. -/
noncomputable def aboveSurface (κ : ℝ) (N up : ℕ) (nuclei : List (ℝ × Space)) : Particles N :=
  ((molecule N up nuclei).perturb fun x => κ * imageEnergy nuclei x).confine {r | 0 < r 2}

noncomputable def nuclei : List (ℝ × Space) :=
  [(4, !₂[1.533, 0, 15]), (8, !₂[-1.27, 0, 15]), (1, !₂[4.026, 0, 15])]

noncomputable def quantity : ℝ :=
  (aboveSurface 1 13 7 nuclei).groundEnergy - (molecule 13 7 nuclei).groundEnergy

def Claim (bound : ℝ) : Prop :=
  bound ≤ quantity
```

No numerical facts are assumed, so `Facts` below is just `True`.

## Proof

Comments that start with `-->` or `/->` are Lean's own output: what is new in the first goal and its hypotheses before the next tactic, apart from very long entries. In them, … is a subterm that hasn't changed since that goal or hypothesis was last shown.

```lean
noncomputable section
open Finset
abbrev I := Fin 13
abbrev X := I → Space
instance hvol : (volume : Measure X).IsAddHaarMeasure := Measure.pi.isAddHaarMeasure _
def ee (i:I) (k:Fin 3) : X := Pi.single i (EuclideanSpace.single k 1)
def D (f:X→ℝ) (i:I) (k:Fin 3) (x:X) := fderiv ℝ f x (ee i k)
structure T (f:X→ℝ) : Prop where
  s : ContDiff ℝ (⊤:ℕ∞) f
  c : HasCompactSupport f
lemma T.d {f} (h:T f) : Differentiable ℝ f := h.s.differentiable (by simp)
lemma T.c2 {f} (h:T f) : HasCompactSupport fun x=>f x^2 := h.c.comp_left (g:=fun t:ℝ=>t^2) (by simp)
lemma T.i {f} (h:T f) : Integrable fun x=>f x^2 := (h.d.continuous.pow 2).integrable_of_hasCompactSupport h.c2
lemma T.di {f} (h:T f) (i k) : Integrable fun x=>D f i k x^2 :=
 by
  have a:Continuous (D f i k):=(h.s.continuous_fderiv (by simp)).clm_apply continuous_const
  have b:HasCompactSupport (D f i k):=h.c.fderiv_apply ℝ (ee i k)
  simp only [sq]
  --> ⊢ Integrable (fun x => D f i k x * D f i k x) volume
  exact (a.mul a).integrable_of_hasCompactSupport b.mul_left
def K (f:X→ℝ) (i:I) (x:X) := ∑ k,D f i k x^2/2
lemma K0 (f i x) : 0≤K f i x := by unfold K; positivity
lemma T.k {f} (h:T f) (i) : Integrable (K f i) := integrable_finset_sum _ fun k _=>(h.di i k).div_const 2
abbrev LI (V:X→ℝ) := ∀ f,T f → Integrable fun x=>V x*f x^2
lemma li {V:X→ℝ} (h:LocallyIntegrable V) : LI V := fun f t=>h.integrable_smul_right_of_hasCompactSupport (t.d.continuous.pow 2) t.c2
def J (f V:X→ℝ) := Integrable fun x=>V x*f x^2
lemma J.add {f U V} (a:J f U) (b:J f V) : J f fun x=>U x+V x := by
  simp only [J,add_mul]; exact Integrable.add a b
lemma J.sub {f U V} (a:J f U) (b:J f V) : J f fun x=>U x-V x := by
  simp only [J,sub_mul]; exact Integrable.sub a b
lemma J.mul {f U} (a:J f U) (c:ℝ) : J f fun x=>c*U x := by
  simp only [J,mul_assoc]; exact Integrable.const_mul a c
lemma J.sum {f} {U:I→X→ℝ} (a:∀i,J f (U i)) : J f fun x=>∑ i,U i x := by
  simp only [J,sum_mul]; exact integrable_finset_sum _ fun i _=>a i
lemma T.j {f} (h:T f) (c:ℝ) : J f fun _=>c := h.i.const_mul c
def q (V f:X→ℝ) (x:X) := ∑ i,K f i x+V x*f x^2
lemma T.qi {f V} (h:T f) (j:J f V) : Integrable (q V f) := (integrable_finset_sum _ fun i _=>h.k i).add j
def Up (f:X→ℝ) := ∀x,f x≠0→∀i,0<x i 2
lemma negc (e:X≃L[ℝ]X) (f:X→ℝ) (h:∫x,f x<0) : ∫x,f (e x)<0 := by
  have a := e.toHomeomorph.measurableEmbedding.integral_map (μ:=volume) f
  --> a : ∫ (y : X), f y ∂Measure.map (⇑e.toHomeomorph) volume = ∫ (x : X), f (e.toHomeomorph x)
  change ∫x,f x ∂(volume.map e)=∫x,f (e x) at a
  rw [←a,Measure.isAddLeftInvariant_eq_smul (volume.map e) volume,integral_smul_nnreal_measure]
  --> ⊢ (Measure.map (⇑e) volume).addHaarScalarFactor volume • ∫ (x : X), f x ∂volume < 0
  exact smul_neg_of_pos_of_neg (Measure.addHaarScalarFactor_pos_of_isAddHaarMeasure _ _) h
lemma lic (e:X≃ₜX) (c:NNReal) (h:volume.map e=c•(volume:Measure X)) {f:X→ℝ} (l:LocallyIntegrable f) : LocallyIntegrable (f∘e) := by
  rw [←locallyIntegrable_map_homeomorph,h]
  --> ⊢ LocallyIntegrable f (c • volume)
  intro x
  --> x : X  ⊢ IntegrableAtFilter f (nhds x) (c • volume)
  obtain ⟨s,a,b⟩:=l x
  --> s : Set X;  a : s ∈ nhds x;  b : IntegrableOn f s volume
  refine ⟨s,a,?_⟩
  --> ⊢ IntegrableOn f s (c • volume)
  rw [IntegrableOn,Measure.restrict_smul]
  --> ⊢ Integrable f (c • volume.restrict s)
  exact Integrable.smul_measure_nnreal b
lemma l0 (i:I) : LocallyIntegrable fun x:X=>1/‖x i‖ := by
  have a : LocallyIntegrable fun y:Space=>1/‖y‖ := by
    apply locallyIntegrable_of_norm_le_rpow (C:=1) (α:=1)
    case h_decay => exact .of_forall fun x=>by rw [Real.rpow_neg_one];/-> x : Space  ⊢ ‖1 / ‖x‖‖ ≤ 1 * ‖x‖⁻¹ -/ simp
    case h_meas => exact (measurable_const.div measurable_norm).aestronglyMeasurable
    --> ⊢ 1 < ↑(Module.finrank ℝ Space)
    all_goals simp
  have b (j:I) : LocallyIntegrable fun y:Space=>if j=i then 1/‖y‖ else 1 := by
    split_ifs
    --> h✝ : j = i  ⊢ LocallyIntegrable (fun y => 1 / ‖y‖) volume
    exacts [a,locallyIntegrable_const _]
  intro x
  --> x : X  ⊢ IntegrableAtFilter (fun x => 1 / ‖x i‖) (nhds x) volume
  choose s h g using fun j=>b j (x j)
  --> s : I → Set Space;  h : ∀ (j : I), s j ∈ nhds (x j)
  --> g : ∀ (j : I), IntegrableOn (fun y => if j = i then 1 / ‖y‖ else 1) (s j) volume
  refine ⟨Set.univ.pi s,set_pi_mem_nhds Set.finite_univ fun j _=>h j,?_⟩
  --> ⊢ IntegrableOn (fun x => 1 / ‖x i‖) (Set.univ.pi s) volume
  rw [IntegrableOn,volume_pi,Measure.restrict_pi_pi]
  --> ⊢ Integrable (fun x => 1 / ‖x i‖) (Measure.pi fun i => volume.restrict (s i))
  simpa using Integrable.fintype_prod g
lemma T.n {f} (h:T f) (i:I) (z:ℝ) (c:Space) : J f fun x=>z/‖x i-c‖ := by
  have := J.mul (li (lic (Homeomorph.addRight (fun _=> -c)) 1 (by rw [one_smul];exact map_add_right_eq_self _ _) (l0 i)) f h) z
  --> this : J f fun x => z * ((fun x => 1 / ‖x i‖) ∘ ⇑(Homeomorph.addRight fun x => -c)) x
  simpa [sub_eq_add_neg,div_eq_mul_inv] using this
lemma T.p {f} (h:T f) (i j:I) : J f fun x=>1/‖x i-x j‖ := by
  by_cases a:j=i
  --> a : j = i
  · simpa [a] using h.j 0
  --> a : ¬j = i
  let l:X→ₗ[ℝ]X := LinearMap.pi fun k=>if k=i then (LinearMap.proj j:X→ₗ[ℝ]Space)-LinearMap.proj i else LinearMap.proj k
  let e := (LinearEquiv.ofInvolutive l (by intro x;funext k;by_cases b:k=i <;> simp [l,a,b])).toContinuousLinearEquiv
  have := li (lic e.toHomeomorph _ (Measure.isAddLeftInvariant_eq_smul (volume.map e) volume) (l0 i)) f h
  --> this : Integrable (fun x => ((fun x => 1 / ‖x i‖) ∘ ⇑e.toHomeomorph) x * f x ^ 2) volume
  change J f (fun x=>1/‖l x i‖) at this
  simpa [l,norm_sub_rev] using this
abbrev G := Equiv.Perm I
def sg (g:G) : ℝ := ((Equiv.Perm.sign g:ℤ):ℝ)
lemma sg2 (g) : sg g^2=1 := by
  rcases Int.units_eq_one_or (Equiv.Perm.sign g) with h|h <;> simp [sg,h]
lemma sgm (g h) : sg (g*h)=sg g*sg h := by simp [sg]
lemma sgs {i j:I} (h:i≠j) : sg (Equiv.swap i j)= -1 := by simp [sg,h]
def PP (s:I→Bool) (f:X→ℝ) := ∀i j:I,i≠j→(i.val<7↔j.val<7)→s i=s j→∀x,f (x∘Equiv.swap i j)= -f x
def Sp (g:G) := ∀i,(g i).val<7↔i.val<7
lemma cov {s f} (p:PP s f) (g:G) (a:Sp g) (b:∀i,s (g i)=s i) (x:X) : f (x∘g)=sg g*f x := by
  induction' n:g.support.card using Nat.strong_induction_on with m ih generalizing g x
  --> m : ℕ
  --> ih : ∀ m_1 < m, ∀ (g : G), Sp g → (∀ (i : I), s (g i) = s i) → ∀ (x : X), #(Equiv.Perm.support g) = m_1 → f (x ∘ ⇑g) = sg g * f x
  --> n : #(Equiv.Perm.support g) = m
  by_cases h:∀i,g i=i
  --> h : ∀ (i : I), g i = i
  · obtain rfl:g=1 := Equiv.ext h
    --> ⊢ f (x ∘ ⇑1) = sg 1 * f x
    simp [sg]
  --> h : ¬∀ (i : I), g i = i
  obtain ⟨i,h⟩:=not_forall.1 h
  --> i : I;  h : ¬g i = i
  have c:=ih _ (n ▸ Equiv.Perm.card_support_swap_mul h) (Equiv.swap i (g i)*g)
    (by intro j;have:=a i;have:=a j;simp only [Equiv.Perm.mul_apply,Equiv.swap_apply_def];/-> j : I;  this✝ : ↑(g i) < 7 ↔ ↑i < 7;  this : ↑(g j) < 7 ↔ ↑j < 7  ⊢ ↑(if g j = i then g i else if g j = g i then i else g j) < 7 ↔ ↑j < 7 -/ split_ifs <;> grind)
    (by intro j;have:=b i;have:=b j;simp only [Equiv.Perm.mul_apply,Equiv.swap_apply_def];split_ifs <;> grind) (x∘Equiv.swap i (g i)) rfl
  --> c : f ((x ∘ ⇑(Equiv.swap i (g i))) ∘ ⇑(Equiv.swap i (g i) * g)) = sg (Equiv.swap i (g i) * g) * f (x ∘ ⇑(Equiv.swap i (g i)))
  rw [p _ _ (Ne.symm h) (a i).symm (b i).symm,sgm,sgs (Ne.symm h)] at c
  --> c : f ((x ∘ ⇑(Equiv.swap i (g i))) ∘ ⇑(Equiv.swap i (g i) * g)) = -1 * sg g * -f x
  simpa [Function.comp_def] using c
lemma glue {α} (S:Finset α) (ne:S.Nonempty) (a:α→X→ℝ) (V) (l:LI V) (t:∀g,T (a g)) (n:∀g,∫x,q V (a g) x<0)
 (d:∀g∈S,∀h∈S,∀x,x∈tsupport (a g)→x∈tsupport (a h)→a h=a g) : ∫x,q V (fun x=>∑g∈S,a g x) x<0 := by
  classical
  let c (g):ℝ := ∑h∈S,if a h=a g then 1 else 0
  have k (x) (L:(X→ℝ)→ℝ) (z:∀f,x∉tsupport f→L f=0) : (∑g∈S,L (a g))^2=∑g∈S,c g*L (a g)^2 := by
    rw [sq,sum_mul_sum]
    --> ⊢ ∑ i ∈ S, ∑ j ∈ S, L (a i) * L (a j) = ∑ g ∈ S, c g * L (a g) ^ 2
    simp only [c,sum_mul]
    --> ⊢ ∑ i ∈ S, ∑ j ∈ S, L (a i) * L (a j) = ∑ x ∈ S, ∑ i ∈ S, (if a i = a x then 1 else 0) * L (a x) ^ 2
    refine sum_congr rfl fun g u=>sum_congr rfl fun h v=>?_
    --> g : α;  u : g ∈ S;  h : α;  v : h ∈ S
    --> ⊢ L (a g) * L (a h) = (if a h = a g then 1 else 0) * L (a g) ^ 2
    split_ifs with e
    --> e : a h = a g  ⊢ L (a g) * L (a h) = 1 * L (a g) ^ 2
    · rw [e];/-> ⊢ L (a g) * L (a g) = 1 * L (a g) ^ 2 -/ ring
    --> e : ¬a h = a g  ⊢ L (a g) * L (a h) = 0 * L (a g) ^ 2
    by_cases m:x∈tsupport (a g)
    --> m : x ∈ tsupport (a g)
    · simp [z _ fun w=>e (d g u h v x m w)]
    --> m : x ∉ tsupport (a g)
    · simp [z _ m]
  have b (i x) : K (fun x=>∑g∈S,a g x) i x=∑g∈S,c g*K (a g) i x := by
    simp only [K,mul_sum];rw [sum_comm]
    --> ⊢ ∑ k, D (fun x => ∑ g ∈ S, a g x) i k x ^ 2 / 2 = ∑ y, ∑ x_1 ∈ S, c x_1 * (D (a x_1) i y x ^ 2 / 2)
    refine sum_congr rfl fun j _=>?_
    --> j : Fin 3;  x✝ : j ∈ univ
    --> ⊢ D (fun x => ∑ g ∈ S, a g x) i j x ^ 2 / 2 = ∑ x_1 ∈ S, c x_1 * (D (a x_1) i j x ^ 2 / 2)
    simp only [←mul_div_assoc,←sum_div]
    --> ⊢ D (fun x => ∑ g ∈ S, a g x) i j x ^ 2 / 2 = (∑ i_1 ∈ S, c i_1 * D (a i_1) i j x ^ 2) / 2
    rw [←k x (fun f=>D f i j x) (fun f h=>by simp [D,fderiv_of_notMem_tsupport ℝ h])]
    --> ⊢ D (fun x => ∑ g ∈ S, a g x) i j x ^ 2 / 2 = (∑ g ∈ S, D (a g) i j x) ^ 2 / 2
    simp [D,fderiv_fun_sum fun g _=>(t g).d x]
  have e (x) : q V (fun x=>∑g∈S,a g x) x=∑g∈S,c g*q V (a g) x := by
    simp only [q,b,k x (fun f=>f x) (fun f h=>image_eq_zero_of_notMem_tsupport h),mul_add,sum_add_distrib,mul_sum,mul_left_comm (V x)]
    --> ⊢ ∑ x_1, ∑ g ∈ S, c g * K (a g) x_1 x + ∑ x_1 ∈ S, c x_1 * (V x * a x_1 x ^ 2) = ∑ x_1 ∈ S, ∑ i, c x_1 * K (a x_1) i x + ∑ x_1 ∈ S, c x_1 * (V x * a x_1 x ^ 2)
    rw [sum_comm]
  simp only [e]
  --> ⊢ ∫ (x : X), ∑ g ∈ S, c g * q V (a g) x < 0
  rw [integral_finset_sum _ fun g _=>((t g).qi (l _ (t g))).const_mul _]
  --> ⊢ ∑ i ∈ S, ∫ (a_1 : X), c i * q V (a i) a_1 < 0
  refine sum_neg (fun g u=>?_) ne
  --> g : α;  u : g ∈ S  ⊢ ∫ (a_1 : X), c g * q V (a g) a_1 < 0
  rw [integral_const_mul]
  --> ⊢ c g * ∫ (a_1 : X), q V (a g) a_1 < 0
  exact mul_neg_of_pos_of_neg (sum_pos' (fun _ _=>by positivity) ⟨g,u,by simp⟩) (n g)
def Pos (V:X→ℝ) := ∀f,T f→Pauli 7 f→Up f→0≤∫x,q V f x
lemma anti {V s f} (P:Pos V) (l:LI V) (sy:∀(g:G) x,V (x∘g)=V x) (t:T f) (p:PP s f) (u:Up f) (R:ℝ)
 (sep:∀x,f x≠0→∀i,if s i then x i 2≤R else R+1≤x i 2) : 0≤∫x,q V f x := by
  by_contra! n
  --> n : ∫ (x : X), q V f x < 0  ⊢ False
  obtain ⟨S,m⟩ : ∃S:Finset G,∀g,g∈S↔Sp g := (Set.toFinite {g|Sp g}).exists_finset
  let e (g:G):X≃L[ℝ]X := (LinearEquiv.funCongrLeft ℝ Space g).toContinuousLinearEquiv
  let a (g:G) (x:X) := sg g*f (x∘g)
  have ta (g) : T (a g) := ⟨contDiff_const.mul (t.s.comp (e g).contDiff),(t.c.comp_homeomorph (e g).toHomeomorph).mul_left⟩
  have se (g x) (h:x∈tsupport (a g)) (i) : if s i then x (g i) 2≤R else R+1≤x (g i) 2 := by
    refine closure_minimal (t:={x:X|if s i then x (g i) 2≤R else R+1≤x (g i) 2}) (fun y h=>sep (y∘g) (right_ne_zero_of_mul h) i) ?_ h
    --> ⊢ IsClosed {x | if s i = true then (x (g i)).ofLp 2 ≤ R else R + 1 ≤ (x (g i)).ofLp 2}
    split_ifs <;> apply isClosed_le <;> fun_prop
  refine (glue S ⟨1,(m _).2 fun _=>Iff.rfl⟩ a V l ta ?_ ?_).not_ge (P _ ⟨ContDiff.sum fun g _=>(ta g).s,?_⟩ ?_ ?_)
  --> ⊢ ∀ (g : G), ∫ (x : X), q V (a g) x < 0
  · intro g
    --> g : G
    have d (i k x) : D (a g) (g i) k x=sg g*D f i k (x∘g) := by
      have h:HasFDerivAt (a g) _ x := ((t.d _).hasFDerivAt.comp x (e g).hasFDerivAt).const_mul (sg g)
      --> h : HasFDerivAt (a g) (sg g • fderiv ℝ f ((e g) x) ∘SL ↑(e g)) x
      rw [D,h.fderiv]
      --> ⊢ (sg g • fderiv ℝ f ((e g) x) ∘SL ↑(e g)) (ee (g i) k) = sg g * D f i k (x ∘ ⇑g)
      change sg g*fderiv ℝ f (x∘g) (ee (g i) k∘g)=_
      --> ⊢ sg g * (fderiv ℝ f (x ∘ ⇑g)) (ee (g i) k ∘ ⇑g) = sg g * D f i k (x ∘ ⇑g)
      congr 2
      --> ⊢ ee (g i) k ∘ ⇑g = ee i k
      funext j;/-> j : I  ⊢ (ee (g i) k ∘ ⇑g) j = ee i k j -/ simp [ee,Pi.single_apply]
    have b (x) : q V (a g) x=q V f (x∘g) := by
      rw [q,←Equiv.sum_comp g]
      --> ⊢ ∑ i, K (a g) (g i) x + V x * a g x ^ 2 = q V f (x ∘ ⇑g)
      simp only [q,K,d,sy]
      --> ⊢ ∑ i, ∑ x_1, (sg g * D f i x_1 (x ∘ ⇑g)) ^ 2 / 2 + V x * a g x ^ 2 = ∑ i, ∑ k, D f i k (x ∘ ⇑g) ^ 2 / 2 + V x * f (x ∘ ⇑g) ^ 2
      simp only [a,mul_pow,sg2,one_mul]
    simp only [b];/-> ⊢ ∫ (x : X), q V f (x ∘ ⇑g) < 0 -/ exact negc (e g) _ n
  --> ⊢ ∀ g ∈ S, ∀ h ∈ S, ∀ x ∈ tsupport (a g), x ∈ tsupport (a h) → a h = a g
  · intro g hg h hh x b c
    --> g : G;  hg : g ∈ S;  h : G;  hh : h ∈ S;  x : X;  b : x ∈ tsupport (a g);  c : x ∈ tsupport (a h)
    obtain ⟨r,rfl⟩ : ∃r,h=g*r := ⟨g⁻¹*h,by simp⟩
    --> ⊢ a (g * r) = a g
    funext y
    --> y : X  ⊢ a (g * r) y = a g y
    change sg (g*r)*f ((y∘g)∘r)=sg g*f (y∘g)
    rw [cov p r (fun i=>((m _).1 hg (r i)).symm.trans ((m _).1 hh i)),sgm]
    --> ⊢ sg g * sg r * (sg r * f (y ∘ ⇑g)) = sg g * f (y ∘ ⇑g)
    · linear_combination sg g*f (y∘g)*sg2 r
    --> ⊢ ∀ (i : I), s (r i) = s i
    intro i
    --> i : I
    have v:=se _ _ b (r i)
    --> v : if s (r i) = true then (x (g (r i))).ofLp 2 ≤ R else R + 1 ≤ (x (g (r i))).ofLp 2
    have w:=se _ _ c i
    --> w : if s i = true then (x ((g * r) i)).ofLp 2 ≤ R else R + 1 ≤ (x ((g * r) i)).ofLp 2
    revert v w
    --> ⊢ (if s (r i) = true then (x (g (r i))).ofLp 2 ≤ R else R + 1 ≤ (x (g (r i))).ofLp 2) → (if s i = true then (x ((g * r) i)).ofLp 2 ≤ R else R + 1 ≤ (x ((g * r) i)).ofLp 2) → s (r i) = s i
    cases s i <;> cases s (r i) <;> simp <;> intros <;> linarith
  --> ⊢ HasCompactSupport fun x => ∑ g ∈ S, a g x
  · clear m
    induction S using Finset.cons_induction with
    --> ⊢ HasCompactSupport fun x => ∑ g ∈ ∅, a g x
    | empty => exact HasCompactSupport.zero
    --> g : G;  h✝ : g ∉ S;  h : HasCompactSupport fun x => ∑ g ∈ S, a g x
    --> ⊢ HasCompactSupport fun x => ∑ g ∈ cons g S h✝, a g x
    | cons g S _ h => simp only [sum_cons];/-> ⊢ HasCompactSupport fun x => a g x + ∑ g ∈ S, a g x -/ exact (ta g).c.add h
  --> ⊢ Pauli 7 fun x => ∑ g ∈ S, a g x
  · intro i j h b x
    --> i j : Fin 13;  h : i ≠ j;  b : ↑i < 7 ↔ ↑j < 7;  x : Fin 13 → Space
    --> ⊢ (fun x => ∑ g ∈ S, a g x) (x ∘ ⇑(Equiv.swap i j)) = -(fun x => ∑ g ∈ S, a g x) x
    rw [←sum_neg_distrib]
    --> ⊢ (fun x => ∑ g ∈ S, a g x) (x ∘ ⇑(Equiv.swap i j)) = ∑ x_1 ∈ S, -a x_1 x
    have w (k:I) : (Equiv.swap i j k).val<7↔k.val<7 := by
      rw [Equiv.swap_apply_def];/-> ⊢ ↑(if k = i then j else if k = j then i else k) < 7 ↔ ↑k < 7 -/ split_ifs <;> omega
    refine sum_equiv (Equiv.mulLeft (Equiv.swap i j)) (fun g=>by simp [m,Sp,w]) fun g _=>?_
    --> g : G;  x✝ : g ∈ S  ⊢ a g (x ∘ ⇑(Equiv.swap i j)) = -a ((Equiv.mulLeft (Equiv.swap i j)) g) x
    simp [a,sgm,sgs h,Function.comp_def]
  --> ⊢ Up fun x => ∑ g ∈ S, a g x
  · intro x h i
    --> x : X;  h : (fun x => ∑ g ∈ S, a g x) x ≠ 0;  i : I  ⊢ 0 < (x i).ofLp 2
    obtain ⟨g,_,h⟩:=exists_ne_zero_of_sum_ne_zero h
    --> g : G;  left✝ : g ∈ S;  h : a g x ≠ 0
    simpa using u _ (right_ne_zero_of_mul h) (g.symm i)
def U (c:ℝ) (v:Space→ℝ) (n:I→ℝ) (x:X) := c+∑i,(n i*v (x i)+∑j,n i*n j/2*(1/‖x i-x j‖))
lemma Ul {v:Space→ℝ} (h:∀i,LI fun x=>v (x i)) (c n) : LI (U c v n) := fun f t=>
  (t.j c).add (J.sum fun i=>(J.mul (h i f t) _).add (J.sum fun j=>(t.p i j).mul _))
def nb (b:Bool):ℝ := if b then 1 else 0
lemma zn (a b:Space) : a 2-b 2≤‖a-b‖ := (le_abs_self _).trans (PiLp.norm_apply_le (a-b) 2)
lemma remove {c v s f} (P:Pos (U c v 1)) (l:∀i,LI fun x=>v (x i)) (dec:∀y:Space,0<y 2→v y≤13/y 2)
 (t:T f) (p:PP s f) (u:∀x,f x≠0→∀i,s i=true→0<x i 2) :
 0≤∫x,(∑i,nb (s i)*K f i x+U c v (fun i=>nb (s i)) x*f x^2) := by
  obtain ⟨R,R0,hR⟩:=t.c.isBounded.exists_pos_norm_le
  --> R : ℝ;  R0 : R > 0;  hR : ∀ x ∈ tsupport f, ‖x‖ ≤ R
  have bd (x) (h:f x≠0) (i) : -R≤x i 2 ∧ x i 2≤R := abs_le.1 ((PiLp.norm_apply_le (x i) 2).trans ((norm_le_pi_norm x i).trans (hR x (subset_tsupport _ h))))
  let M (x:X):ℝ := ∑i,(13+∑j,(1+1/‖x i-x j‖))
  have mi:Integrable (q M f) := t.qi (J.sum fun i=>(t.j _).add (J.sum fun j=>(t.j _).add (t.p i j)))
  let N (x) := ∑i,nb (s i)*K f i x+U c v (fun i=>nb (s i)) x*f x^2
  have ni:Integrable N := (integrable_finset_sum _ fun i _=>(t.k i).const_mul _).add (Ul l _ _ f t)
  suffices h:∀L:ℝ,1≤L→0≤(∫x,N x)+L⁻¹*∫x,q M f x by
    --> h : ∀ (L : ℝ), 1 ≤ L → 0 ≤ (∫ (x : X), N x) + L⁻¹ * ∫ (x : X), q M f x
    have := ge_of_tendsto ((tendsto_inv_atTop_zero.mul_const _).const_add _) (Filter.eventually_atTop.2 ⟨1,h⟩)
    --> this : 0 ≤ (∫ (x : X), N x) + 0 * ∫ (x : X), q M f x
    simpa only [zero_mul,add_zero] using this
  intro L L1
  --> L : ℝ;  L1 : 1 ≤ L
  have L0:0<L := by linarith
  have Li:0<L⁻¹ := by positivity
  let a (i):ℝ := if s i then 1 else L
  have a0 (i):a i≠0 := by unfold a;/-> ⊢ (if s i = true then 1 else L) ≠ 0 -/ split_ifs <;> positivity
  let e:X≃L[ℝ]X := (LinearEquiv.piCongrRight fun i=>LinearEquiv.smulOfNeZero ℝ Space (a i)⁻¹ (inv_ne_zero (a0 i))).toContinuousLinearEquiv
  have ea (x i):e x i=(a i)⁻¹•x i := rfl
  let b:X := fun i=>if s i then 0 else !₂[0,0,-(2*R+1)]
  let g (x):=f (e x+b)
  have tg:T g := ⟨t.s.comp (e.contDiff.add contDiff_const),t.c.comp_homeomorph (e.toHomeomorph.trans (Homeomorph.addRight b))⟩
  have nr (x i) (h:s i=true):(e x+b) i=x i := by simp [ea,a,b,h]
  have fr (x) (z:g x≠0) (i) (h:¬s i=true):R+L≤x i 2 := by
    have w:=(bd _ z i).1
    --> w : -R ≤ ((e x + b) i).ofLp 2
    have k:(e x+b) i 2=L⁻¹*x i 2+ -(2*R+1) := by simp [ea,a,b,h]
    have:R+1≤L⁻¹*x i 2 := by linarith
    rw [le_inv_mul_iff₀ L0] at this
    --> this : L * (R + 1) ≤ (x i).ofLp 2
    nlinarith
  have nR (x) (z:g x≠0) (i) (h:s i=true):x i 2≤R := nr x i h ▸ (bd _ z i).2
  have po:=anti (s:=s) P (Ul l _ _) (by
    --> ⊢ ∀ (g : G) (x : I → Space), U c v 1 (x ∘ ⇑g) = U c v 1 x
    intro g x
    --> tg : T g✝;  fr : ∀ (x : X), g✝ x ≠ 0 → ∀ (i : I), ¬s i = true → R + L ≤ (x i).ofLp 2
    --> nR : ∀ (x : X), g✝ x ≠ 0 → ∀ (i : I), s i = true → (x i).ofLp 2 ≤ R;  g : G;  x : I → Space
    unfold U;congr 1
    --> ⊢ ∑ i, (1 i * v ((x ∘ ⇑g) i) + ∑ j, 1 i * 1 j / 2 * (1 / ‖(x ∘ ⇑g) i - (x ∘ ⇑g) j‖)) = ∑ i, (1 i * v (x i) + ∑ j, 1 i * 1 j / 2 * (1 / ‖x i - x j‖))
    refine Fintype.sum_equiv g _ _ fun i=>?_
    --> i : I
    --> ⊢ 1 i * v ((x ∘ ⇑g) i) + … = 1 (g i) * v (x (g i)) + ∑ j, 1 (g i) * 1 j / 2 * (1 / ‖x (g i) - x j‖)
    congr 1
    --> ⊢ ∑ j, 1 i * 1 j / 2 * (1 / ‖(x ∘ ⇑g) i - (x ∘ ⇑g) j‖) = ∑ j, 1 (g i) * 1 j / 2 * (1 / ‖x (g i) - x j‖)
    exact Fintype.sum_equiv g _ _ fun j=>rfl) tg (by
    --> ⊢ PP s g
    intro i j h k m x
    --> i j : I;  h : i ≠ j;  k : ↑i < 7 ↔ ↑j < 7;  m : s i = s j;  x : I → Space
    --> ⊢ g (x ∘ ⇑(Equiv.swap i j)) = -g x
    refine Eq.trans (congrArg f ?_) (p i j h k m (e x+b))
    --> ⊢ e (x ∘ ⇑(Equiv.swap i j)) + b = (e x + b) ∘ ⇑(Equiv.swap i j)
    funext r
    --> r : I  ⊢ (e (x ∘ ⇑(Equiv.swap i j)) + b) r = ((e x + b) ∘ ⇑(Equiv.swap i j)) r
    have:s (Equiv.swap i j r)=s r := Equiv.apply_swap_eq_self m r
    simp only [Pi.add_apply,Function.comp,ea,a,b,this]) (by
    --> ⊢ Up g
    intro x z i
    --> x : X;  z : g x ≠ 0;  i : I  ⊢ 0 < (x i).ofLp 2
    by_cases h:s i=true
    --> h : s i = true
    · exact nr x i h ▸ u _ z i h
    --> h : ¬s i = true
    · linarith [fr x z i h]) R (by
    --> ⊢ ∀ (x : X), g x ≠ 0 → ∀ (i : I), if s i = true then (x i).ofLp 2 ≤ R else R + 1 ≤ (x i).ofLp 2
    intro x z i;split_ifs with h
    --> x : X;  z : g x ≠ 0;  i : I;  h : s i = true  ⊢ (x i).ofLp 2 ≤ R
    · exact nR x z i h
    --> x : X;  z : g x ≠ 0;  i : I;  h : ¬s i = true  ⊢ R + 1 ≤ (x i).ofLp 2
    · linarith [fr x z i h])
  --> po : 0 ≤ ∫ (x : X), q (U c v 1) g x
  rw [←integral_const_mul,←integral_add ni (mi.const_mul _)]
  --> ⊢ 0 ≤ ∫ (a : X), N a + L⁻¹ * q M f a
  by_contra! n
  --> n : ∫ (a : X), N a + L⁻¹ * q M f a < 0  ⊢ False
  rw [←integral_add_right_eq_self _ b] at n
  --> n : ∫ (x : X), N (x + b) + L⁻¹ * q M f (x + b) ∂volume < 0
  have n:=negc e _ n
  --> n : ∫ (x : X), N (e x + b) + L⁻¹ * q M f (e x + b) < 0
  refine n.not_ge (po.trans (integral_mono (tg.qi (Ul l _ _ g tg)) (Integrable.of_integral_ne_zero n.ne) fun x=>?_))
  --> x : X  ⊢ q (U c v 1) g x ≤ N (e x + b) + L⁻¹ * q M f (e x + b)
  have d (i k):D g i k x=(a i)⁻¹*D f i k (e x+b) := by
    have h:HasFDerivAt g _ x := (t.d _).hasFDerivAt.comp x (e.hasFDerivAt.add_const b)
    --> h : HasFDerivAt g (fderiv ℝ f (e x + b) ∘SL ↑e) x
    have:e (ee i k)=(a i)⁻¹•ee i k := by
      funext j;/-> j : I  ⊢ e (ee i k) j = ((a i)⁻¹ • ee i k) j -/ by_cases h:j=i <;> simp [ea,ee,h]
    simp [D,h.fderiv,this]
  have k:∑i,K g i x≤∑i,nb (s i)*K f i (e x+b)+L⁻¹*∑i,K f i (e x+b) := by
    rw [mul_sum,←sum_add_distrib]
    --> ⊢ ∑ i, K g i x ≤ ∑ x_1, (nb (s x_1) * K f x_1 (e x + b) + L⁻¹ * K f x_1 (e x + b))
    refine sum_le_sum fun i _=>?_
    --> i : I;  x✝ : i ∈ univ  ⊢ K g i x ≤ nb (s i) * K f i (e x + b) + L⁻¹ * K f i (e x + b)
    have:K g i x=(a i)⁻¹^2*K f i (e x+b) := by simp only [K,d,mul_pow,mul_sum,mul_div_assoc]
    rw [this,←add_mul]
    --> ⊢ (a i)⁻¹ ^ 2 * K f i (e x + b) ≤ (nb (s i) + L⁻¹) * K f i (e x + b)
    refine mul_le_mul_of_nonneg_right ?_ (K0 ..)
    --> ⊢ (a i)⁻¹ ^ 2 ≤ nb (s i) + L⁻¹
    unfold a nb;/-> ⊢ (if s i = true then 1 else L)⁻¹ ^ 2 ≤ (if s i = true then 1 else 0) + L⁻¹ -/ split_ifs <;> nlinarith [inv_le_one_of_one_le₀ L1]
  have w (z:g x≠0):U c v 1 x≤U c v (fun i=>nb (s i)) (e x+b)+L⁻¹*M (e x+b) := by
    unfold U M
    --> ⊢ c + ∑ i, (1 i * v (x i) + ∑ j, 1 i * 1 j / 2 * (1 / ‖x i - x j‖)) ≤ c + ∑ i, ((fun i => nb (s i)) i * v ((e x + b) i) + ∑ j, (fun i => nb (s i)) i * (fun i => nb (s i)) j / 2 * (1 / ‖(e x + b) i - (e x + b) j‖)) + L⁻¹ * ∑ i, (13 + ∑ j, (1 + 1 / ‖(e x + b) i - (e x + b) j‖))
    rw [add_assoc,mul_sum,←sum_add_distrib]
    --> ⊢ … ≤ c + ∑ x_1, ((fun i => nb (s i)) x_1 * v ((e x + b) x_1) + ∑ j, (fun i => nb (s i)) x_1 * (fun i => nb (s i)) j / 2 * (1 / ‖(e x + b) x_1 - (e x + b) j‖) + L⁻¹ * (13 + ∑ j, (1 + 1 / ‖(e x + b) x_1 - (e x + b) j‖)))
    refine add_le_add le_rfl (sum_le_sum fun i _=>?_)
    --> i : I;  x✝ : i ∈ univ
    --> ⊢ 1 i * v (x i) + … ≤ (fun i => nb (s i)) i * v ((e x + b) i) + ∑ j, (fun i => nb (s i)) i * (fun i => nb (s i)) j / 2 * (1 / ‖(e x + b) i - (e x + b) j‖) + L⁻¹ * (13 + ∑ j, (1 + 1 / ‖(e x + b) i - (e x + b) j‖))
    rw [mul_add,add_add_add_comm,mul_sum,←sum_add_distrib]
    --> ⊢ … ≤ … + L⁻¹ * 13 + ∑ x_1, ((fun i => nb (s i)) i * (fun i => nb (s i)) x_1 / 2 * (1 / ‖(e x + b) i - (e x + b) x_1‖) + L⁻¹ * (1 + 1 / ‖(e x + b) i - (e x + b) x_1‖))
    refine add_le_add ?_ (sum_le_sum fun j _=>?_)
    --> ⊢ 1 i * v (x i) ≤ (fun i => nb (s i)) i * v ((e x + b) i) + L⁻¹ * 13
    · by_cases h:s i=true
      --> h : s i = true
      · rw [nr x i h];/-> ⊢ 1 i * v (x i) ≤ (fun i => nb (s i)) i * v (x i) + L⁻¹ * 13 -/ simp [nb,h,L0.le]
      --> h : ¬s i = true
      have o:L≤x i 2 := by linarith [fr x z i h]
      have:=(dec _ (L0.trans_le o)).trans (div_le_div_of_nonneg_left (by norm_num) L0 o)
      --> this : v (x i) ≤ 13 / L
      simpa [nb,h,div_eq_inv_mul] using this
    --> j : I;  x✝ : j ∈ univ
    --> ⊢ 1 i * 1 j / 2 * (1 / ‖x i - x j‖) ≤ (fun i => nb (s i)) i * (fun i => nb (s i)) j / 2 * (1 / ‖(e x + b) i - (e x + b) j‖) + L⁻¹ * (1 + 1 / ‖(e x + b) i - (e x + b) j‖)
    have mix (i j) (h:¬s i=true) (k:s j=true):1/‖x i-x j‖≤L⁻¹ := by
      rw [one_div];/-> ⊢ ‖x i - x j‖⁻¹ ≤ L⁻¹ -/ exact inv_anti₀ L0 (by linarith [zn (x i) (x j),fr x z i h,nR x z j k])
    have o:0≤L⁻¹*(1/‖(e x+b) i-(e x+b) j‖) := by positivity
    simp only [nb,Pi.one_apply]
    --> ⊢ 1 * 1 / 2 * (1 / ‖x i - x j‖) ≤ ((if s i = true then 1 else 0) * if s j = true then 1 else 0) / 2 * (1 / ‖(e x + b) i - (e x + b) j‖) + …
    split_ifs with h k k
    --> h : s i = true;  k : s j = true
    --> ⊢ 1 * 1 / 2 * (1 / ‖x i - x j‖) ≤ 1 * 1 / 2 * (1 / ‖(e x + b) i - (e x + b) j‖) + …
    · rw [nr x i h,nr x j k] at o ⊢;/-> o : 0 ≤ L⁻¹ * (1 / ‖x i - x j‖)  ⊢ 1 * 1 / 2 * (1 / ‖x i - x j‖) ≤ 1 * 1 / 2 * (1 / ‖x i - x j‖) + L⁻¹ * (1 + 1 / ‖x i - x j‖) -/ linarith
    --> h : s i = true;  k : ¬s j = true
    --> ⊢ 1 * 1 / 2 * (1 / ‖x i - x j‖) ≤ 1 * 0 / 2 * (1 / ‖(e x + b) i - (e x + b) j‖) + …
    · have:=mix j i k h;rw [norm_sub_rev] at this;/-> this : 1 / ‖x i - x j‖ ≤ L⁻¹ -/ linarith
    --> h : ¬s i = true;  k : s j = true
    --> ⊢ 1 * 1 / 2 * (1 / ‖x i - x j‖) ≤ 0 * 1 / 2 * (1 / ‖(e x + b) i - (e x + b) j‖) + …
    · linarith [mix i j h k]
    --> h : ¬s i = true;  k : ¬s j = true
    --> ⊢ 1 * 1 / 2 * (1 / ‖x i - x j‖) ≤ 0 * 0 / 2 * (1 / ‖(e x + b) i - (e x + b) j‖) + …
    · have:L⁻¹*(1/‖(e x+b) i-(e x+b) j‖)=1/‖x i-x j‖ := by
        simp [ea,a,b,h,k,←smul_sub,norm_smul,abs_of_pos L0];/-> ⊢ L⁻¹ * (‖x i - x j‖⁻¹ * L) = ‖x i - x j‖⁻¹ -/ field_simp
      linarith
  simp only [q,N]
  --> ⊢ ∑ i, K g i x + U c v 1 x * g x ^ 2 ≤ ∑ i, nb (s i) * K f i (e x + b) + U c v (fun i => nb (s i)) (e x + b) * f (e x + b) ^ 2 + L⁻¹ * (∑ i, K f i (e x + b) + M (e x + b) * f (e x + b) ^ 2)
  change _≤_+_*g x^2+_*(_+_*g x^2)
  --> ⊢ ∑ i, K g i x + U c v 1 x * g x ^ 2 ≤ ∑ i, nb (s i) * K f i (e x + b) + U c v (fun i => nb (s i)) (e x + b) * g x ^ 2 + L⁻¹ * (∑ i, K f i (e x + b) + M (e x + b) * g x ^ 2)
  by_cases z:g x=0
  --> z : g x = 0
  · rw [z];/-> ⊢ ∑ i, K g i x + U c v 1 x * 0 ^ 2 ≤ ∑ i, nb (s i) * K f i (e x + b) + U c v (fun i => nb (s i)) (e x + b) * 0 ^ 2 + L⁻¹ * (∑ i, K f i (e x + b) + M (e x + b) * 0 ^ 2) -/ linarith
  --> z : ¬g x = 0
  · linarith [mul_le_mul_of_nonneg_right (w z) (sq_nonneg (g x))]
lemma T.z {f} (t:T f) (u:Up f) (i) : J f fun x=>1/x i 2 := by
  obtain ⟨C,h⟩:=t.s.lipschitzWith_of_hasCompactSupport t.c (by simp)
  --> C : NNReal;  h : LipschitzWith C f
  have c:=t.d.continuous
  --> c : Continuous f
  refine ((c.integrable_of_hasCompactSupport t.c).norm.const_mul C).mono' (Measurable.aestronglyMeasurable (by fun_prop)) (.of_forall fun x=>?_)
  --> x : X  ⊢ ‖(fun x => 1 / (x i).ofLp 2) x * f x ^ 2‖ ≤ ↑C * ‖f x‖
  by_cases z:f x=0
  --> z : f x = 0
  · simp [z]
  --> z : ¬f x = 0
  have p:=u x z i
  --> p : 0 < (x i).ofLp 2
  have o:f (x-x i 2•ee i 2)=0 := by
    by_contra n;/-> n : ¬f (x - (x i).ofLp 2 • ee i 2) = 0  ⊢ False -/ simpa [ee] using u _ n i
  have b:=h.dist_le_mul x (x-x i 2•ee i 2)
  --> b : dist (f x) (f (x - (x i).ofLp 2 • ee i 2)) ≤ ↑C * dist x (x - (x i).ofLp 2 • ee i 2)
  rw [o] at b
  --> b : dist (f x) 0 ≤ ↑C * dist x (x - (x i).ofLp 2 • ee i 2)
  simp [dist_eq_norm,norm_smul,ee,Pi.norm_single,abs_of_pos p] at b
  --> b : |f x| ≤ ↑C * (x i).ofLp 2
  simp [abs_of_pos p]
  --> ⊢ ((x i).ofLp 2)⁻¹ * f x ^ 2 ≤ ↑C * |f x|
  rw [inv_mul_le_iff₀ p]
  --> ⊢ f x ^ 2 ≤ (x i).ofLp 2 * (↑C * |f x|)
  nlinarith [abs_nonneg (f x),sq_abs (f x)]
lemma hardy {f} (t:T f) (u:Up f) (i) : 0≤∫x,(K f i x+(1/32-1/4*(1/x i 2))*f x^2) := by
  have cf:=t.d.continuous
  --> cf : Continuous f
  have ki:Integrable fun x=>K f i x+1/32*f x^2 := (t.k i).add (t.j _)
  have key (e:ℝ) (e0:0<e) : 1/4*(∫x,1/(x i 2+e)*f x^2)≤∫x,K f i x+1/32*f x^2 := by
    have z (x) (h:x∈tsupport f):x i 2+e≠0 := by
      have:0≤x i 2 := closure_minimal (t:={x:X|0≤x i 2}) (fun x h=>(u x h i).le) (isClosed_le (by fun_prop) (by fun_prop)) h
      positivity
    have tt (c:ℝ):T fun x=>((x i 2+e)⁻¹-c)*f x^2 := by
      refine ⟨contDiff_iff_contDiffAt.2 fun x=>?_,t.c2.mul_left⟩
      --> x : X  ⊢ ContDiffAt ℝ (↑⊤) (fun x => (((x i).ofLp 2 + e)⁻¹ - c) * f x ^ 2) x
      by_cases h:x∈tsupport f
      --> h : x ∈ tsupport f
      · exact ((ContDiffAt.inv (f:=fun x:X=>x i 2+e) (by fun_prop) (z x h)).sub contDiffAt_const).mul (t.s.contDiffAt.pow 2)
      --> h : x ∉ tsupport f
      refine (contDiffAt_const (c:=0)).congr_of_eventuallyEq ?_
      --> ⊢ (fun x => (((x i).ofLp 2 + e)⁻¹ - c) * f x ^ 2) =ᶠ[nhds x] fun x => 0
      filter_upwards [notMem_tsupport_iff_eventuallyEq.1 h] with y h
      --> y : X;  h : f y = 0 y  ⊢ (((y i).ofLp 2 + e)⁻¹ - c) * f y ^ 2 = 0
      simp [h]
    let g (x:X):=((x i 2+e)⁻¹-1/4)*f x^2
    have tg:T g:=tt _
    have di:Integrable (D g i 2) := ((tg.s.continuous_fderiv (by simp)).clm_apply continuous_const).integrable_of_hasCompactSupport (tg.c.fderiv_apply ℝ _)
    have d0:∫x,D g i 2 x=0 := by
      have:=integral_mul_fderiv_eq_neg_fderiv_mul_of_integrable (μ:=volume) (f:=fun _:X=>(1:ℝ)) (g:=g) (v:=ee i 2) (by simp) (by simp only [one_mul];exact di) (by simpa using tg.d.continuous.integrable_of_hasCompactSupport tg.c) (by simp) (fun x _=>tg.d x)
      --> this : ∫ (x : X), 1 * (fderiv ℝ g x) (ee i 2) = -∫ (x : X), (fderiv ℝ (fun x => 1) x) (ee i 2) * g x
      simpa [D] using this
    replace di:=di.const_mul (-1/2)
    --> di : Integrable (fun x => -1 / 2 * D g i 2 x) volume
    replace d0:∫x,(-1/2)*D g i 2 x=0:=by rw [integral_const_mul,d0,mul_zero]
    rw [←add_zero (∫x,K f i x+_),←d0,←integral_add ki di,←integral_const_mul]
    --> ⊢ ∫ (a : X), 1 / 4 * (1 / ((a i).ofLp 2 + e) * f a ^ 2) ≤ ∫ (a : X), K f i a + 1 / 32 * f a ^ 2 + -1 / 2 * D g i 2 a
    refine integral_mono (Integrable.const_mul (by simpa using (tt 0).d.continuous.integrable_of_hasCompactSupport (tt 0).c) _) (ki.add di) fun x=>?_
    --> x : X  ⊢ 1 / 4 * (1 / ((x i).ofLp 2 + e) * f x ^ 2) ≤ K f i x + 1 / 32 * f x ^ 2 + -1 / 2 * D g i 2 x
    dsimp only
    by_cases h:x∈tsupport f
    --> h : x ∈ tsupport f
    · let l:X→L[ℝ]ℝ := (EuclideanSpace.proj 2:Space→L[ℝ]ℝ).comp (.proj i)
      have la (y):l y=y i 2:=rfl
      have d:HasFDerivAt g _ x := (((hasDerivAt_inv (z x h)).comp_hasFDerivAt x (l.hasFDerivAt.add_const e)).sub_const (1/4)).mul ((t.d x).hasFDerivAt.pow 2)
      --> d : HasFDerivAt g ((((fun y => y⁻¹) ∘ fun x => l x + e) x - 1 / 4) • (2 • f x ^ (2 - 1)) • fderiv ℝ f x + f x ^ 2 • -(((x i).ofLp 2 + e) ^ 2)⁻¹ • l) x
      have o:ee i 2 i 2=1 := by simp [ee]
      have:D g i 2 x=(1/(x i 2+e)-1/4)*2*f x*D f i 2 x-(1/(x i 2+e))^2*f x^2 := by
        rw [D,d.fderiv];simp [D,la,o];/-> ⊢ (((x i).ofLp 2 + e)⁻¹ - 4⁻¹) * (2 * f x * (fderiv ℝ f x) (ee i 2)) + -(f x ^ 2 * (((x i).ofLp 2 + e) ^ 2)⁻¹) = (((x i).ofLp 2 + e)⁻¹ - 4⁻¹) * 2 * f x * (fderiv ℝ f x) (ee i 2) - (((x i).ofLp 2 + e) ^ 2)⁻¹ * f x ^ 2 -/ ring
      rw [this,K,Fin.sum_univ_three]
      --> ⊢ … ≤ D f i 0 x ^ 2 / 2 + D f i 1 x ^ 2 / 2 + D f i 2 x ^ 2 / 2 + 1 / 32 * f x ^ 2 + -1 / 2 * ((1 / ((x i).ofLp 2 + e) - 1 / 4) * 2 * f x * D f i 2 x - (1 / ((x i).ofLp 2 + e)) ^ 2 * f x ^ 2)
      linarith [sq_nonneg (D f i 0 x),sq_nonneg (D f i 1 x),sq_nonneg (D f i 2 x-(1/(x i 2+e)-1/4)*f x)]
    --> h : x ∉ tsupport f
    · have:x∉tsupport g := fun k=>h (closure_mono (by intro y a b;exact a (by simp [g,b])) k)
      simp [D,fderiv_of_notMem_tsupport ℝ this,image_eq_zero_of_notMem_tsupport h,K0]
  have lim:Filter.Tendsto (fun e:ℝ=>∫x,1/(x i 2+e)*f x^2) (nhdsWithin 0 (Set.Ioi 0)) (nhds (∫x,1/x i 2*f x^2)) := by
    refine tendsto_integral_filter_of_dominated_convergence _ (.of_forall fun e=>Measurable.aestronglyMeasurable (by fun_prop)) (eventually_nhdsWithin_of_forall fun e (h:0<e)=>.of_forall fun x=>?_) (t.z u i) (.of_forall fun x=>?_)
    --> e : ℝ;  h : 0 < e;  x : X
    --> ⊢ ‖1 / ((x i).ofLp 2 + e) * f x ^ 2‖ ≤ (fun x => 1 / (x i).ofLp 2) x * f x ^ 2
    all_goals by_cases z:f x=0
    --> z : f x = 0
    · simp [z]
    --> z : ¬f x = 0
    · have:=u x z i
      --> this : 0 < (x i).ofLp 2
      rw [Real.norm_of_nonneg (by positivity)];beta_reduce;gcongr;/-> ⊢ (x i).ofLp 2 ≤ (x i).ofLp 2 + e -/ linarith
    --> z : f x = 0
    --> ⊢ Filter.Tendsto (fun n => 1 / ((x i).ofLp 2 + n) * f x ^ 2) (nhdsWithin 0 (Set.Ioi 0)) (nhds (1 / (x i).ofLp 2 * f x ^ 2))
    · simp [z]
    --> z : ¬f x = 0
    --> ⊢ Filter.Tendsto (fun n => 1 / ((x i).ofLp 2 + n) * f x ^ 2) (nhdsWithin 0 (Set.Ioi 0)) (nhds (1 / (x i).ofLp 2 * f x ^ 2))
    · refine (tendsto_const_nhds.div ?_ (u x z i).ne').mul_const _
      --> ⊢ Filter.Tendsto (HAdd.hAdd ((x i).ofLp 2)) (nhdsWithin 0 (Set.Ioi 0)) (nhds ((x i).ofLp 2))
      exact (Continuous.tendsto' (by fun_prop) 0 _ (by simp)).mono_left nhdsWithin_le_nhds
  have:=sub_nonneg.2 (le_of_tendsto (lim.const_mul (1/4)) (eventually_nhdsWithin_of_forall key))
  --> this : 0 ≤ (∫ (x : X), K f i x + 1 / 32 * f x ^ 2) - 1 / 4 * ∫ (x : X), 1 / (x i).ofLp 2 * f x ^ 2
  rw [←integral_const_mul,←integral_sub ki (Integrable.const_mul (t.z u i) _)] at this
  --> this : 0 ≤ ∫ (a : X), K f i a + 1 / 32 * f a ^ 2 - 1 / 4 * ((fun x => 1 / (x i).ofLp 2) a * f a ^ 2)
  exact this.trans_eq (by congr 1;funext x;/-> x : X  ⊢ K f i x + 1 / 32 * f x ^ 2 - 1 / 4 * ((fun x => 1 / (x i).ofLp 2) x * f x ^ 2) = … -/ ring)
lemma exth : ∃t:ℝ→ℝ,ContDiff ℝ (⊤:ℕ∞) t ∧ (∀z,0≤deriv t z ∧ deriv t z≤0.1964) ∧ (∀z≤0,t z=0) ∧ ∀z≥8,t z=Real.pi/2 := by
  let b:ContDiffBump (4:ℝ):=⟨3.9999,4,by norm_num,by norm_num⟩
  let t (z:ℝ):=Real.pi/2*∫y in (0:ℝ)..z,b.normed volume y
  have d (z):HasDerivAt t (Real.pi/2*b.normed volume z) z := (b.continuous_normed.integral_hasStrictDerivAt 0 z).hasDerivAt.const_mul _
  have e:deriv t=_:=funext fun z=>(d z).deriv
  --> e : deriv t = fun z => Real.pi / 2 * b.normed volume z
  have s (y) (h:b.normed volume y≠0):0<y ∧ y<8 := by
    have:y∈Metric.ball 4 b.rOut := b.support_normed_eq (μ:=volume) ▸ h
    have:=abs_lt.1 (show |y-4|<4 from this)
    --> this : -4 < y - 4 ∧ y - 4 < 4
    constructor <;> linarith
  refine ⟨t,contDiff_infty_iff_deriv.2 ⟨fun z=>(d z).differentiableAt,e ▸ contDiff_const.mul b.contDiff_normed⟩,fun z=>?_,fun z h=>?_,fun z h=>?_⟩
  --> z : ℝ  ⊢ 0 ≤ deriv t z ∧ deriv t z ≤ 0.1964
  · rw [(d z).deriv]
    --> ⊢ 0 ≤ Real.pi / 2 * b.normed volume z ∧ Real.pi / 2 * b.normed volume z ≤ 0.1964
    have p:=b.nonneg_normed (μ:=volume) z
    --> p : 0 ≤ b.normed volume z
    have m:=b.measure_closedBall_le_integral volume
    --> m : volume.real (Metric.closedBall 4 b.rIn) ≤ ∫ (x : ℝ), ↑b x
    rw [show b.rIn=3.9999 from rfl,Real.volume_real_closedBall (by norm_num)] at m
    --> m : 2 * 3.9999 ≤ ∫ (x : ℝ), ↑b x
    have:b.normed volume z≤1/(2*3.9999) := div_le_div₀ (by norm_num) b.le_one (by norm_num) m
    exact ⟨by positivity,by nlinarith [Real.pi_lt_d4]⟩
  --> z : ℝ;  h : z ≤ 0  ⊢ t z = 0
  · unfold t
    --> ⊢ Real.pi / 2 * ∫ (y : ℝ) in 0..z, b.normed volume y = 0
    rw [intervalIntegral.integral_of_ge h,setIntegral_eq_zero_of_forall_eq_zero]
    --> ⊢ Real.pi / 2 * -0 = 0
    · simp
    --> ⊢ ∀ x ∈ Set.Ioc z 0, b.normed volume x = 0
    intro y k;by_contra n;/-> y : ℝ;  k : y ∈ Set.Ioc z 0;  n : ¬b.normed volume y = 0  ⊢ False -/ linarith [s y n,k.2]
  --> z : ℝ;  h : z ≥ 8
  · unfold t
    --> ⊢ Real.pi / 2 * ∫ (y : ℝ) in 0..z, b.normed volume y = Real.pi / 2
    rw [intervalIntegral.integral_eq_integral_of_support_subset (fun y k=>⟨(s y k).1,by linarith [s y k]⟩),b.integral_normed,mul_one]
def th:=exth.choose
lemma ths:ContDiff ℝ (⊤:ℕ∞) th:=exth.choose_spec.1
lemma thd:Differentiable ℝ th:=ths.differentiable (by simp)
lemma thb (z):0≤deriv th z ∧ deriv th z≤0.1964:=exth.choose_spec.2.1 z
lemma th0:∀z≤0,th z=0:=exth.choose_spec.2.2.1
lemma th8:∀z≥8,th z=Real.pi/2:=exth.choose_spec.2.2.2
def w (z):=Real.sin (th z)^2
lemma w0 (z):0≤w z:=sq_nonneg _
lemma w1 (z):w z≤1:=Real.sin_sq_le_one _
def sl (a:ℝ):=(max 0 (a-a^3/6))^2
lemma sll {a t:ℝ} (p:0≤a) (h:a≤t) (k:t≤Real.pi/2):sl a≤Real.sin t^2 := by
  have:=Real.pi_pos
  --> this : 0 < Real.pi
  refine pow_le_pow_left₀ (le_max_left ..) (max_le (Real.sin_nonneg_of_nonneg_of_le_pi (by linarith) (by linarith)) ?_) 2
  --> ⊢ a - a ^ 3 / 6 ≤ Real.sin t
  exact (Real.sin_ge_sub_cube p).trans (Real.sin_le_sin_of_le_of_le_pi_div_two (by linarith) k h)
lemma cell {a b z:ℝ} (h:a≤z) (k:z≤b) (p:0≤z) (r:z≤8):sl (max 0 (0.1964*a-0.0005))≤w z ∧ w z≤1-sl (max 0 (1.5707-0.1964*b)) ∧ w z≤(0.1964*z)^2 := by
  have m:=monotone_of_deriv_nonneg thd fun z=>(thb z).1
  --> m : Monotone th
  have l:=image_sub_le_mul_sub_of_deriv_le thd fun z=>(thb z).2
  --> l : ∀ ⦃x y : ℝ⦄, x ≤ y → th y - th x ≤ 0.1964 * (y - x)
  have:=m p;have:=m r;have:=l p;have:=l r;have:=th0 0 le_rfl;have:=th8 8 le_rfl;have:=Real.pi_gt_d4
  --> this✝⁵ : th 0 ≤ th z;  this✝⁴ : th z ≤ th 8;  this✝³ : th z - th 0 ≤ 0.1964 * (z - 0)
  --> this✝² : th 8 - th z ≤ 0.1964 * (8 - z);  this✝¹ : th 0 = 0;  this✝ : th 8 = Real.pi / 2
  --> this : 3.1415 < Real.pi
  refine ⟨sll (le_max_left ..) (max_le (by linarith) (by linarith)) (by linarith),?_,Real.sin_sq_le_sq.trans (pow_le_pow_left₀ (by linarith) (by linarith) 2)⟩
  --> ⊢ w z ≤ 1 - sl (max 0 (1.5707 - 0.1964 * b))
  have:=sll (t:=Real.pi/2-th z) (le_max_left 0 (1.5707-0.1964*b)) (max_le (by linarith) (by linarith)) (by linarith)
  --> this : sl (max 0 (1.5707 - 0.1964 * b)) ≤ Real.sin (Real.pi / 2 - th z) ^ 2
  rw [Real.sin_pi_div_two_sub,Real.cos_sq'] at this
  --> this : sl (max 0 (1.5707 - 0.1964 * b)) ≤ 1 - Real.sin (th z) ^ 2
  unfold w;/-> ⊢ Real.sin (th z) ^ 2 ≤ 1 - sl (max 0 (1.5707 - 0.1964 * b)) -/ linarith
def OK (z:ℝ):=w z≤0.14283*z ∧ 13/4*0.14283*w z+(1-w z)*(13*(1/(15-z)-1/(15+z))+0.067)≤0.54771 ∧ (1-w z)*(13*(1/(15-z)))+w z*(13*(1/(15+z)))≤0.97600
lemma cell2 {a b z:ℝ} (h:a≤z) (k:z≤b) (p:0≤a) (r:b≤8):
 (1-w z)*(1/(15-z))≤(1-w z)*(1/(15-b)) ∧ (1-w z)*(1/(15+b))≤(1-w z)*(1/(15+z)) ∧ w z*(1/(15+z))≤w z*(1/(15+a)) ∧ z*z≤z*b := by
  have:=w0 z;have:=w1 z
  --> this✝ : 0 ≤ w z;  this : w z ≤ 1
  refine ⟨?_,?_,?_,?_⟩ <;> gcongr <;> linarith
def sq' (a:ℚ):=(max 0 (a-a^3/6))^2
abbrev RR (n u:ℚ):Prop:=(1-u)*(13*(1/(15-(n+1)/50)-1/(15+(n+1)/50))+0.067)+u*(13/4*0.14283)≤0.54771 ∧ (1-u)*(13*(1/(15-(n+1)/50)))+u*(13*(1/(15+n/50)))≤0.97600
lemma tab:∀n:ℕ,n<400→RR n (max (sq' (max 0 (0.1964*(n/50)-0.0005))) (1-(0.1964*(8-n/50))^2)) ∧ RR n (1-sq' (max 0 (1.5707-0.1964*((n+1)/50)))) ∧ (((n:ℚ)+1)/50≤3 ∨ 1-sq' (max 0 (1.5707-0.1964*((n+1)/50)))≤0.14283*(n/50)):=by decide +kernel
lemma ok (z:ℝ) (p:0≤z):OK z := by
  rcases le_total 8 z with r|r
  --> r : 8 ≤ z
  · have:1/(15+z)≤1/23 := by gcongr;/-> ⊢ 23 ≤ 15 + z -/ linarith
    have e:w z=1:=by simp [w,th8 z r]
    rw [OK,e];/-> ⊢ 1 ≤ 0.14283 * z ∧ 13 / 4 * 0.14283 * 1 + (1 - 1) * (13 * (1 / (15 - z) - 1 / (15 + z)) + 67e-3) ≤ 0.54771 ∧ (1 - 1) * (13 * (1 / (15 - z))) + 1 * (13 * (1 / (15 + z))) ≤ 0.97600 -/ refine ⟨?_,?_,?_⟩ <;> linarith
  --> r : z ≤ 8
  obtain ⟨n,a,h,k⟩:∃n:ℕ,n<400 ∧ (n:ℝ)/50≤z ∧ z≤(n+1)/50 := by
    rcases r.eq_or_lt with rfl|r
    --> p : 0 ≤ 8;  r : 8 ≤ 8  ⊢ ∃ n < 400, ↑n / 50 ≤ 8 ∧ 8 ≤ (↑n + 1) / 50
    · exact ⟨399,by norm_num⟩
    --> r : z < 8
    have o:0≤50*z:=by positivity
    exact ⟨⌊50*z⌋₊,(Nat.floor_lt o).2 (by push_cast;linarith),by linarith [Nat.floor_le o],by linarith [Nat.lt_floor_add_one (50*z)]⟩
  obtain ⟨b,c,d⟩:=cell h k p r
  --> b : sl (max 0 (0.1964 * (↑n / 50) - 5e-4)) ≤ w z
  --> c : w z ≤ 1 - sl (max 0 (1.5707 - 0.1964 * ((↑n + 1) / 50)));  d : w z ≤ (0.1964 * z) ^ 2
  obtain ⟨e,f,g,i⟩:=cell2 h k (by positivity) (by have:(n:ℝ)+1≤400:=(by exact_mod_cast a);/-> ⊢ (↑n + 1) / 50 ≤ 8 -/ linarith)
  --> e : (1 - w z) * (1 / (15 - z)) ≤ (1 - w z) * (1 / (15 - (↑n + 1) / 50))
  --> f : (1 - w z) * (1 / (15 + (↑n + 1) / 50)) ≤ (1 - w z) * (1 / (15 + z))
  --> g : w z * (1 / (15 + z)) ≤ w z * (1 / (15 + ↑n / 50));  i : z * z ≤ z * ((↑n + 1) / 50)
  have b':1-(0.1964*(8-(n:ℝ)/50))^2≤w z:=by
    have m:=monotone_of_deriv_nonneg thd (fun z=>(thb z).1) r
    --> m : th z ≤ th 8
    have l:=image_sub_le_mul_sub_of_deriv_le thd (fun z=>(thb z).2) r
    --> l : th 8 - th z ≤ 0.1964 * (8 - z)
    rw [th8 8 le_rfl] at m l
    --> m : th z ≤ Real.pi / 2;  l : Real.pi / 2 - th z ≤ 0.1964 * (8 - z)
    have:Real.sin (Real.pi/2-th z)^2≤(0.1964*(8-(n:ℝ)/50))^2:=Real.sin_sq_le_sq.trans (pow_le_pow_left₀ (by linarith) (by linarith) 2)
    rw [Real.sin_pi_div_two_sub,Real.cos_sq'] at this
    --> this : 1 - Real.sin (th z) ^ 2 ≤ (0.1964 * (8 - ↑n / 50)) ^ 2
    unfold w;/-> ⊢ 1 - (0.1964 * (8 - ↑n / 50)) ^ 2 ≤ Real.sin (th z) ^ 2 -/ linarith
  replace b:=max_le b b'
  --> b : max (sl (max 0 (0.1964 * (↑n / 50) - 5e-4))) (1 - (0.1964 * (8 - ↑n / 50)) ^ 2) ≤ w z
  have t:=tab n a
  --> t : RR (↑n) (max (sq' (max 0 (0.1964 * (↑n / 50) - 5e-4))) (1 - (0.1964 * (8 - ↑n / 50)) ^ 2)) ∧ RR (↑n) (1 - sq' (max 0 (1.5707 - 0.1964 * ((↑n + 1) / 50)))) ∧ ((↑n + 1) / 50 ≤ 3 ∨ 1 - sq' (max 0 (1.5707 - 0.1964 * ((↑n + 1) / 50))) ≤ 0.14283 * (↑n / 50))
  have lo:=t.1;have hi:=t.2.1;have t:=t.2.2
  --> lo : RR (↑n) (max (sq' (max 0 (0.1964 * (↑n / 50) - 5e-4))) (1 - (0.1964 * (8 - ↑n / 50)) ^ 2))
  --> hi : RR (↑n) (1 - sq' (max 0 (1.5707 - 0.1964 * ((↑n + 1) / 50))))
  --> t : (↑n + 1) / 50 ≤ 3 ∨ 1 - sq' (max 0 (1.5707 - 0.1964 * ((↑n + 1) / 50))) ≤ 0.14283 * (↑n / 50)
  simp only [RR,sq',←Rat.cast_le (K:=ℝ)] at lo hi t
  --> t : ↑((↑n + 1) / 50) ≤ ↑3 ∨ ↑(1 - max 0 (max 0 (1.5707 - 0.1964 * ((↑n + 1) / 50)) - max 0 (1.5707 - 0.1964 * ((↑n + 1) / 50)) ^ 3 / 6) ^ 2) ≤ ↑(0.14283 * (↑n / 50))
  push_cast at lo hi t
  --> t : (↑n + 1) / 50 ≤ 3 ∨ 1 - … ≤ 0.14283 * (↑n / 50)
  have af {l u x:ℝ} (a:l≤x) (b:x≤u) (p q r:ℝ) (c:(1-l)*p+l*q≤r) (d:(1-u)*p+u*q≤r):(1-x)*p+x*q≤r:=by
    rcases le_total p q with h|h <;> nlinarith
  have u:=af b c _ _ _ lo.1 hi.1
  --> u : (1 - w z) * (13 * (1 / (15 - (↑n + 1) / 50) - 1 / (15 + (↑n + 1) / 50)) + 67e-3) + w z * (13 / 4 * 0.14283) ≤ 0.54771
  have v:=af b c _ _ _ lo.2 hi.2
  --> v : (1 - w z) * (13 * (1 / (15 - (↑n + 1) / 50))) + w z * (13 * (1 / (15 + ↑n / 50))) ≤ 0.97600
  refine ⟨?_,by linarith only [u,e,f],by linarith only [v,e,g]⟩
  --> ⊢ w z ≤ 0.14283 * z
  unfold sl at c
  --> c : w z ≤ 1 - max 0 (max 0 (1.5707 - 0.1964 * ((↑n + 1) / 50)) - max 0 (1.5707 - 0.1964 * ((↑n + 1) / 50)) ^ 3 / 6) ^ 2
  rcases t with t|t
  --> t : (↑n + 1) / 50 ≤ 3
  · nlinarith only [t,k,p,d]
  --> t : 1 - max 0 (max 0 (1.5707 - 0.1964 * ((↑n + 1) / 50)) - max 0 (1.5707 - 0.1964 * ((↑n + 1) / 50)) ^ 3 / 6) ^ 2 ≤ 0.14283 * (↑n / 50)
  · linarith only [t,c,h]
lemma aei:∀ᵐ x:X,∀i j,i≠j→x i≠x j := by
  simp only [Filter.eventually_all]
  intro i j h
  let l:X→ₗ[ℝ]Space:=(LinearMap.proj i:X→ₗ[ℝ]Space)-LinearMap.proj j
  have:=Measure.addHaar_submodule volume (LinearMap.ker l) (fun e=>by
    have:ee i 0∈LinearMap.ker l:=e ▸ Submodule.mem_top
    simp [l,ee,h.symm] at this)
  exact measure_mono_null (fun x m=>by simpa [l,sub_eq_zero] using m) this
def ch (b:Bool) (z:ℝ):=if b then Real.sin (th z) else Real.cos (th z)
def cd (b:Bool) (z:ℝ):=(if b then Real.cos (th z) else -Real.sin (th z))*deriv th z
lemma chd (b z):HasDerivAt (ch b) (cd b z) z := by
  cases b
  --> ⊢ HasDerivAt (ch false) (cd false z) z
  exacts [(thd z).hasDerivAt.cos,(thd z).hasDerivAt.sin]
def F (s:I→Bool) (x:X):=∏i,ch (s i) (x i 2)
lemma T.f {f} (t:T f) (s):T fun x=>F s x*f x := by
  refine ⟨ContDiff.mul (contDiff_prod fun i _=>?_) t.s,t.c.mul_left⟩
  --> i : I;  x✝ : i ∈ univ  ⊢ ContDiff ℝ ↑⊤ fun y => ch (s i) ((y i).ofLp 2)
  have:=ths
  --> this : ContDiff ℝ (↑⊤) th
  unfold ch;/-> ⊢ ContDiff ℝ ↑⊤ fun y => if s i = true then Real.sin (th ((y i).ofLp 2)) else Real.cos (th ((y i).ofLp 2)) -/ split_ifs <;> fun_prop
lemma mom (S:Finset I) (x:X):∑s,F s x^2*∏i∈S,nb (s i)=∏i∈S,w (x i 2) := by
  have a (g:I→ℝ):∏i∈S,g i=∏i,if i∈S then g i else 1 := by simp
  simp only [a,F,←prod_pow,←prod_mul_distrib]
  --> ⊢ (∑ x_1, ∏ x_2, ch (x_1 x_2) ((x x_2).ofLp 2) ^ 2 * if x_2 ∈ S then nb (x_1 x_2) else 1) = ∏ i, if i ∈ S then w ((x i).ofLp 2) else 1
  rw [←Fintype.prod_sum (fun i b=>ch b (x i 2)^2*if i∈S then nb b else 1)]
  --> ⊢ (∏ i, ∑ j, ch j ((x i).ofLp 2) ^ 2 * if i ∈ S then nb j else 1) = ∏ i, if i ∈ S then w ((x i).ofLp 2) else 1
  refine prod_congr rfl fun i _=>?_
  --> i : I;  x✝ : i ∈ univ
  --> ⊢ (∑ j, ch j ((x i).ofLp 2) ^ 2 * if i ∈ S then nb j else 1) = if i ∈ S then w ((x i).ofLp 2) else 1
  split_ifs <;> simp [ch,nb,w]
def Av (x:X) (g:(I→Bool)→ℝ) (a:ℝ):=∑s,F s x^2*g s=a
lemma avc (x c):Av x (fun _=>c) c := by
  have:=mom ∅ x
  --> this : ∑ s, F s x ^ 2 * ∏ i ∈ ∅, nb (s i) = ∏ i ∈ ∅, w ((x i).ofLp 2)
  simp only [prod_empty,mul_one] at this
  --> this : ∑ s, F s x ^ 2 = 1
  rw [Av,←sum_mul,this,one_mul]
lemma avn (x i):Av x (fun s=>nb (s i)) (w (x i 2)) := by simpa only [Av,prod_singleton] using mom {i} x
lemma Av.add {x g h a b} (p:Av x g a) (r:Av x h b):Av x (fun s=>g s+h s) (a+b) := by
  unfold Av at *;/-> p : ∑ s, F s x ^ 2 * g s = a;  r : ∑ s, F s x ^ 2 * h s = b  ⊢ ∑ s, F s x ^ 2 * (fun s => g s + h s) s = a + b -/ simp only [mul_add,sum_add_distrib,p,r]
lemma Av.sub {x g h a b} (p:Av x g a) (r:Av x h b):Av x (fun s=>g s-h s) (a-b) := by
  unfold Av at *;/-> p : ∑ s, F s x ^ 2 * g s = a;  r : ∑ s, F s x ^ 2 * h s = b  ⊢ ∑ s, F s x ^ 2 * (fun s => g s - h s) s = a - b -/ simp only [mul_sub,sum_sub_distrib,p,r]
lemma Av.mul {x g a} (p:Av x g a) (c):Av x (fun s=>g s*c) (a*c) := by
  unfold Av at *;/-> p : ∑ s, F s x ^ 2 * g s = a  ⊢ ∑ s, F s x ^ 2 * (fun s => g s * c) s = a * c -/ simp only [←mul_assoc,←sum_mul,p]
lemma Av.sum {x} {g:I→(I→Bool)→ℝ} {a:I→ℝ} (p:∀i,Av x (g i) (a i)):Av x (fun s=>∑i,g i s) (∑i,a i) := by
  unfold Av at *;simp only [mul_sum];rw [sum_comm];/-> p : ∀ (i : I), ∑ s, F s x ^ 2 * g i s = a i  ⊢ ∑ y, ∑ x_1, F x_1 x ^ 2 * g y x_1 = ∑ i, a i -/ simp only [p]
lemma avu (c v x):Av x (fun s=>U c v (fun i=>nb (s i)) x) (U c v (fun i=>w (x i 2)) x) := by
  refine (avc x c).add (Av.sum fun i=>((avn x i).mul _).add (Av.sum fun j=>?_))
  --> i j : I
  --> ⊢ Av x (fun s => (fun i => nb (s i)) i * (fun i => nb (s i)) j / 2 * (1 / ‖x i - x j‖)) ((fun i => w ((x i).ofLp 2)) i * (fun i => w ((x i).ofLp 2)) j / 2 * (1 / ‖x i - x j‖))
  by_cases h:i=j
  --> h : i = j
  · simpa [h] using avc x 0
  --> h : ¬i = j
  have:=mom {i,j} x
  --> this : ∑ s, F s x ^ 2 * ∏ i ∈ {i, j}, nb (s i) = ∏ i ∈ {i, j}, w ((x i).ofLp 2)
  simp only [prod_pair h] at this
  --> this : ∑ x_1, F x_1 x ^ 2 * (nb (x_1 i) * nb (x_1 j)) = w ((x i).ofLp 2) * w ((x j).ofLp 2)
  exact (Av.mul this 2⁻¹).mul _
lemma imk {f} (t:T f) (i x):∑s,K (fun x=>F s x*f x) i x≤K f i x+0.0193*f x^2 := by
  have a (k):∑s,D (fun x=>F s x*f x) i k x^2=D f i k x^2+(deriv th (x i 2)*f x*ee i k i 2)^2 := by
    let g (j b):=if j=i then ch b (x i 2)*D f i k x+cd b (x i 2)*f x*ee i k i 2 else ch b (x j 2)
    have b (s):D (fun x=>F s x*f x) i k x=∏j,g j (s j) := by
      let l (j:I):X→L[ℝ]ℝ := (EuclideanSpace.proj 2:Space→L[ℝ]ℝ).comp (.proj j)
      have la (j y):l j y=y j 2:=rfl
      have d:HasFDerivAt (fun x=>F s x*f x) _ x := (HasFDerivAt.finset_prod (u:=univ) fun j _=>(chd (s j) _).comp_hasFDerivAt x (l j).hasFDerivAt).mul (t.d x).hasFDerivAt
      --> d : HasFDerivAt (fun x => F s x * f x) ((∏ i, (ch (s i) ∘ ⇑(l i)) x) • fderiv ℝ f x + f x • ∑ i, (∏ j ∈ univ.erase i, (ch (s j) ∘ ⇑(l j)) x) • cd (s i) ((l i) x) • l i) x
      rw [D,d.fderiv,←mul_prod_erase _ (fun j=>g j (s j)) (mem_univ i),prod_congr rfl (f:=fun j=>g j (s j)) (g:=fun j=>ch (s j) (x j 2)) (fun j h=>if_neg (ne_of_mem_erase h))]
      --> ⊢ ((∏ i, (ch (s i) ∘ ⇑(l i)) x) • fderiv ℝ f x + f x • ∑ i, (∏ j ∈ univ.erase i, (ch (s j) ∘ ⇑(l j)) x) • cd (s i) ((l i) x) • l i) (ee i k) = g i (s i) * ∏ j ∈ univ.erase i, ch (s j) ((x j).ofLp 2)
      simp [la,g]
      --> ⊢ (∏ x_1, ch (s x_1) ((x x_1).ofLp 2)) * (fderiv ℝ f x) (ee i k) + f x * ∑ x_1, (∏ x_2 ∈ univ.erase x_1, ch (s x_2) ((x x_2).ofLp 2)) * (cd (s x_1) ((x x_1).ofLp 2) * (ee i k x_1).ofLp 2) = (ch (s i) ((x i).ofLp 2) * D f i k x + cd (s i) ((x i).ofLp 2) * f x * (ee i k i).ofLp 2) * ∏ x_1 ∈ univ.erase i, ch (s x_1) ((x x_1).ofLp 2)
      rw [sum_eq_single i (by intro j _ h;simp [ee,h]) (by simp),←mul_prod_erase _ _ (mem_univ i),D]
      --> ⊢ (ch (s i) ((x i).ofLp 2) * …) * (fderiv ℝ f x) (ee i k) + f x * ((∏ x_1 ∈ univ.erase i, ch (s x_1) ((x x_1).ofLp 2)) * (cd (s i) ((x i).ofLp 2) * (ee i k i).ofLp 2)) = (ch (s i) ((x i).ofLp 2) * (fderiv ℝ f x) (ee i k) + cd (s i) ((x i).ofLp 2) * f x * (ee i k i).ofLp 2) * ∏ x_1 ∈ univ.erase i, ch (s x_1) ((x x_1).ofLp 2)
      ring
    simp only [b,←prod_pow]
    --> ⊢ ∑ x, ∏ x_1, g x_1 (x x_1) ^ 2 = D f i k x ^ 2 + (deriv th ((x i).ofLp 2) * f x * (ee i k i).ofLp 2) ^ 2
    rw [←Fintype.prod_sum (fun j b=>g j b^2),prod_eq_single i (by intro j _ h;simp [g,h,ch]) (by simp)]
    --> ⊢ ∑ j, g i j ^ 2 = D f i k x ^ 2 + (deriv th ((x i).ofLp 2) * f x * (ee i k i).ofLp 2) ^ 2
    simp [g,ch,cd]
    --> ⊢ (Real.sin (th ((x i).ofLp 2)) * D f i k x + Real.cos (th ((x i).ofLp 2)) * deriv th ((x i).ofLp 2) * f x * (ee i k i).ofLp 2) ^ 2 + (Real.cos (th ((x i).ofLp 2)) * D f i k x + -(Real.sin (th ((x i).ofLp 2)) * deriv th ((x i).ofLp 2) * f x * (ee i k i).ofLp 2)) ^ 2 = …
    linear_combination (D f i k x^2+(deriv th (x i 2)*f x*ee i k i 2)^2)*Real.sin_sq_add_cos_sq (th (x i 2))
  unfold K;rw [sum_comm];simp only [←sum_div,a]
  --> ⊢ (∑ i_1, (D f i i_1 x ^ 2 + (deriv th ((x i).ofLp 2) * f x * (ee i i_1 i).ofLp 2) ^ 2)) / 2 ≤ (∑ i_1, D f i i_1 x ^ 2) / 2 + 193e-4 * f x ^ 2
  simp [Fin.sum_univ_three,ee]
  --> ⊢ (D f i 0 x ^ 2 + D f i 1 x ^ 2 + (D f i 2 x ^ 2 + (deriv th ((x i).ofLp 2) * f x) ^ 2)) / 2 ≤ (D f i 0 x ^ 2 + D f i 1 x ^ 2 + D f i 2 x ^ 2) / 2 + 193e-4 * f x ^ 2
  have:deriv th (x i 2)^2≤0.0386 := by nlinarith [thb (x i 2)]
  nlinarith [sq_nonneg (f x)]
lemma ims {f V} {W:(I→Bool)→X→ℝ} {A:X→ℝ} (c:ℝ) (t:T f) (v:J f V) (j:∀s,J (fun x=>F s x*f x) (W s))
 (p:∀s,0≤∫x,q (W s) (fun x=>F s x*f x) x) (a:∀x,Av x (fun s=>W s x) (A x)) (b:∀x:X,(∀i j,i≠j→x i≠x j)→f x≠0→A x+0.2509+c≤V x):c*(∫x,f x^2)≤∫x,q V f x := by
  have h:=sum_nonneg (s:=univ) fun s _=>p s
  --> h : 0 ≤ ∑ i, ∫ (x : X), q (W i) (fun x => F i x * f x) x
  have ii:=fun s (_:s∈(univ:Finset (I→Bool)))=>(t.f s).qi (j s)
  --> ii : ∀ s ∈ univ, Integrable (q (W s) fun x => F s x * f x) volume
  rw [←integral_finset_sum _ ii] at h
  --> h : 0 ≤ ∫ (a : X), ∑ i, q (W i) (fun x => F i x * f x) a
  rw [←sub_nonneg,←integral_const_mul,←integral_sub (t.qi v) (t.i.const_mul _)]
  --> ⊢ 0 ≤ ∫ (a : X), q V f a - c * f a ^ 2
  refine h.trans (integral_mono_ae (integrable_finset_sum _ ii) ((t.qi v).sub (t.i.const_mul _)) (aei.mono fun x inj=>?_))
  --> x : X;  inj : ∀ (i j : I), i ≠ j → x i ≠ x j
  --> ⊢ (fun a => ∑ i, q (W i) (fun x => F i x * f x) a) x ≤ (fun a => q V f a - c * f a ^ 2) x
  have e:∑s,W s x*(F s x*f x)^2=A x*f x^2 := by
    rw [←a x,sum_mul];/-> ⊢ ∑ s, W s x * (F s x * f x) ^ 2 = ∑ i, F i x ^ 2 * (fun s => W s x) i * f x ^ 2 -/ exact sum_congr rfl fun _ _=>by ring
  have k:=sum_le_sum (s:=univ) fun i _=>imk t i x
  --> k : ∑ i, ∑ s, K (fun x => F s x * f x) i x ≤ ∑ i, (K f i x + 193e-4 * f x ^ 2)
  simp only [q,sum_add_distrib,e,sum_const,card_univ,Fintype.card_fin,nsmul_eq_mul,Nat.cast_ofNat] at k ⊢
  --> k : ∑ i, ∑ s, K (fun x => F s x * f x) i x ≤ ∑ x_1, K f x_1 x + 13 * (193e-4 * f x ^ 2)
  --> ⊢ ∑ x_1, ∑ i, K (fun x => F x_1 x * f x) i x + A x * f x ^ 2 ≤ ∑ i, K f i x + V x * f x ^ 2 - c * f x ^ 2
  rw [sum_comm]
  --> ⊢ ∑ y, ∑ x_1, K (fun x => F x_1 x * f x) y x + A x * f x ^ 2 ≤ ∑ i, K f i x + V x * f x ^ 2 - c * f x ^ 2
  have:(A x+0.2509+c)*f x^2≤V x*f x^2 := by
    by_cases z:f x=0
    --> z : f x = 0
    · simp [z]
    --> z : ¬f x = 0
    · exact mul_le_mul_of_nonneg_right (b x inj z) (sq_nonneg _)
  linarith
def mi (y:Space):Space:=!₂[y 0,y 1,-y 2]
lemma nsq (a b:Space):‖a-mi b‖^2=‖a-b‖^2+4*a 2*b 2 := by
  simp [EuclideanSpace.norm_sq_eq,Fin.sum_univ_three,mi];ring
lemma msy (a b:Space):‖a-mi b‖=‖b-mi a‖ := by
  rw [←sq_eq_sq₀ (norm_nonneg _) (norm_nonneg _),nsq,nsq,norm_sub_rev];ring
lemma mz (a b:Space) (h:0<a 2+b 2):1/‖a-mi b‖≤1/(a 2+b 2) := one_div_le_one_div_of_le h (by simpa [mi] using zn a (mi b))
def nu (a:ℝ):Space:=!₂[a,0,15]
def NS (g:Space→ℝ):=4*g (nu 1.533)+8*g (nu (-1.27))+g (nu 4.026)
lemma nsl {g c} (h:∀n:Space,n 2=15→ g n≤c):NS g≤13*c := by
  unfold NS;/-> ⊢ 4 * g (nu 1.533) + 8 * g (nu (-1.27)) + g (nu 4.026) ≤ 13 * c -/ linarith [h (nu 1.533) rfl,h (nu (-1.27)) rfl,h (nu 4.026) rfl]
def AA (y:Space):=NS fun n=>1/‖y-n‖
def BB (y:Space):=NS fun n=>1/‖y-mi n‖
lemma A0 (y):0≤AA y:=by unfold AA NS;positivity
lemma B0 (y):0≤BB y:=by unfold BB NS;positivity
lemma Bl (y:Space) (h:0≤y 2):BB y≤13*(1/(15+y 2)):=nsl fun n e=>by
  --> ⊢ 1 / ‖y - mi n‖ ≤ 1 / (15 + y.ofLp 2)
  simpa [e,add_comm] using mz y n (by linarith)
lemma Al (y:Space) (h:y 2≤8):AA y≤13*(1/(15-y 2)):=nsl fun n e=>
  one_div_le_one_div_of_le (by linarith) (by rw [norm_sub_rev,←e];/-> ⊢ n.ofLp 2 - y.ofLp 2 ≤ ‖n - y‖ -/ exact zn ..)
lemma ABl (y:Space) (p:0≤y 2) (h:y 2≤8):AA y-BB y≤13*(1/(15-y 2)-1/(15+y 2)) := by
  refine le_trans (by unfold AA BB NS;linarith) (nsl (g:=fun n=>1/‖y-n‖-1/‖y-mi n‖) fun n e=>?_)
  --> n : Space;  e : n.ofLp 2 = 15
  --> ⊢ 1 / ‖y - n‖ - 1 / ‖y - mi n‖ ≤ 1 / (15 - y.ofLp 2) - 1 / (15 + y.ofLp 2)
  have a:15-y 2≤‖y-n‖:=by rw [norm_sub_rev,←e];exact zn ..
  have b:15+y 2≤‖y-mi n‖:=by simpa [mi,e,add_comm] using zn y (mi n)
  have c:0<15-y 2:=by linarith
  have k (r s:ℝ) (a:0<r) (b:0<s) (h:s^2-r^2=60*y 2):1/r-1/s=60*y 2/(r*s*(r+s)):=by rw [←h];field_simp;/-> ⊢ (s - r) * (r + s) = s ^ 2 - r ^ 2 -/ ring
  rw [k _ _ (by linarith) (by linarith) (by rw [nsq,e];ring),k _ _ c (by linarith) (by ring)]
  --> ⊢ 60 * y.ofLp 2 / (‖y - n‖ * ‖y - mi n‖ * (‖y - n‖ + ‖y - mi n‖)) ≤ 60 * y.ofLp 2 / ((15 - y.ofLp 2) * (15 + y.ofLp 2) * (15 - y.ofLp 2 + (15 + y.ofLp 2)))
  gcongr
lemma CN:5.6≤NS BB ∧ NS BB≤169/30 := by
  constructor
  --> ⊢ 5.6 ≤ NS BB
  · have k (a b:ℝ):1/(30+(a-b)^2/60)≤1/‖nu a-mi (nu b)‖ := by
      have:‖nu a-mi (nu b)‖^2=(a-b)^2+900:=by simp [EuclideanSpace.norm_sq_eq,Fin.sum_univ_three,mi,nu];/-> ⊢ (15 + 15) ^ 2 = 900 -/ norm_num
      apply one_div_le_one_div_of_le <;> nlinarith [norm_nonneg (nu a-mi (nu b)),sq_nonneg (a-b),sq_nonneg (‖nu a-mi (nu b)‖-30)]
    simp only [NS,BB]
    --> ⊢ 5.6 ≤ 4 * (4 * (1 / ‖nu 1.533 - mi (nu 1.533)‖) + 8 * (1 / ‖nu 1.533 - mi (nu (-1.27))‖) + 1 / ‖nu 1.533 - mi (nu 4.026)‖) + 8 * (4 * (1 / ‖nu (-1.27) - mi (nu 1.533)‖) + 8 * (1 / ‖nu (-1.27) - mi (nu (-1.27))‖) + 1 / ‖nu (-1.27) - mi (nu 4.026)‖) + (4 * (1 / ‖nu 4.026 - mi (nu 1.533)‖) + 8 * (1 / ‖nu 4.026 - mi (nu (-1.27))‖) + 1 / ‖nu 4.026 - mi (nu 4.026)‖)
    grw [←k,←k,←k,←k,←k,←k,←k,←k,←k]
    --> ⊢ 5.6 ≤ 4 * (4 * (1 / (30 + (1.533 - 1.533) ^ 2 / 60)) + 8 * (1 / (30 + (1.533 - -1.27) ^ 2 / 60)) + 1 / (30 + (1.533 - 4.026) ^ 2 / 60)) + 8 * (4 * (1 / (30 + (-1.27 - 1.533) ^ 2 / 60)) + 8 * (1 / (30 + (-1.27 - -1.27) ^ 2 / 60)) + 1 / (30 + (-1.27 - 4.026) ^ 2 / 60)) + (4 * (1 / (30 + (4.026 - 1.533) ^ 2 / 60)) + 8 * (1 / (30 + (4.026 - -1.27) ^ 2 / 60)) + 1 / (30 + (4.026 - 4.026) ^ 2 / 60))
    norm_num
  --> ⊢ NS BB ≤ 169 / 30
  · refine (nsl (c:=13/30) fun n e=>?_).trans (by norm_num)
    --> n : Space;  e : n.ofLp 2 = 15  ⊢ BB n ≤ 13 / 30
    have:=Bl n (by linarith);rw [e] at this;/-> this : BB n ≤ 13 * (1 / (15 + 15)) -/ linarith
def vv (k:ℝ) (y:Space):=k*BB y-AA y
lemma vl (k:ℝ) (i:I):LI fun x=>vv k (x i):=fun f t=>
  have h (m:Space→Space):J f fun x=>NS fun n=>1/‖x i-m n‖:=(((t.n i _ _).mul _).add ((t.n i _ _).mul _)).add (t.n i _ _)
  ((h mi).mul k).sub (h id)
def S0:=molecule 13 7 nuclei
def S1:=aboveSurface 1 13 7 nuclei
def NR:=nuclearRepulsion nuclei
lemma V0 (x):S0.potential x=U NR (vv 0) 1 x := by
  have a (i j:I):1/‖x i-x j‖=(if j < i then 1/‖x i-x j‖ else 0)+(if i<j then 1/‖x j-x i‖ else 0) := by
    rcases lt_trichotomy i j with h|h|h
    --> h : i < j
    · simp [h,h.not_gt,norm_sub_rev]
    --> h : i = j
    · simp [h]
    --> h : j < i
    · simp [h,h.not_gt]
  have b:=sum_congr (s₁:=univ) rfl fun i _=>sum_congr (s₁:=univ) rfl fun j _=>a i j
  --> b : ∑ i, ∑ j, 1 / ‖x i - x j‖ = ∑ i, ∑ j, ((if j < i then 1 / ‖x i - x j‖ else 0) + if i < j then 1 / ‖x j - x i‖ else 0)
  simp only [sum_add_distrib] at b
  --> b : ∑ i, ∑ j, 1 / ‖x i - x j‖ = (∑ x_1, ∑ x_2, if x_2 < x_1 then 1 / ‖x x_1 - x x_2‖ else 0) + ∑ x_1, ∑ x_2, if x_1 < x_2 then 1 / ‖x x_2 - x x_1‖ else 0
  rw [sum_comm (f:=fun i j:I=>if i<j then 1/‖x j-x i‖ else 0)] at b
  --> b : ∑ i, ∑ j, 1 / ‖x i - x j‖ = … + ∑ y, ∑ x_1, if x_1 < y then 1 / ‖x y - x x_1‖ else 0
  simp only [←sum_filter,filter_gt_eq_Iio] at b
  --> b : ∑ i, ∑ j, 1 / ‖x i - x j‖ = ∑ x_1, ∑ x_2 < x_1, 1 / ‖x x_1 - x x_2‖ + ∑ x_1, ∑ x_2 < x_1, 1 / ‖x x_1 - x x_2‖
  have c (y):(nuclei.map fun n=>n.1/‖y-n.2‖).sum=AA y:=by simp [nuclei,AA,NS,nu,div_eq_mul_inv,add_assoc]
  simp only [S0,molecule,coulomb,c,U,NR,vv,Pi.one_apply,one_mul,zero_mul,sum_add_distrib,sum_sub_distrib,←mul_sum,sum_const_zero]
  --> ⊢ ∑ x_1, ∑ j < x_1, 1 / ‖x x_1 - x j‖ - ∑ x_1, AA (x x_1) + nuclearRepulsion nuclei = nuclearRepulsion nuclei + (0 - ∑ x_1, AA (x x_1) + 1 / 2 * ∑ i, ∑ i_1, 1 / ‖x i - x i_1‖)
  linarith
def IM (x:X):=∑i,∑j,1/2*(1/‖x i-mi (x j)‖)
lemma V1 (x):S1.potential x=U (NR-NS BB/2) (vv 1) 1 x-IM x := by
  let L:List (ℝ×Space):=[(4,nu 1.533),(8,nu (-1.27)),(1,nu 4.026)]++List.ofFn fun i=>(-1,x i)
  have l (g:Space→ℝ):(L.map fun a=>a.1*g a.2).sum=NS g-∑i,g (x i) := by
    simp only [L,List.map_append,List.sum_append,List.map_ofFn,List.sum_ofFn]
    --> ⊢ (List.map (fun a => a.1 * g a.2) [(4, nu 1.533), (8, nu (-1.27)), (1, nu 4.026)]).sum + ∑ i, ((fun a => a.1 * g a.2) ∘ fun i => (-1, x i)) i = NS g - ∑ i, g (x i)
    simp [NS];/-> ⊢ 4 * g (nu 1.533) + (8 * g (nu (-1.27)) + g (nu 4.026)) + -∑ x_1, g (x x_1) = 4 * g (nu 1.533) + 8 * g (nu (-1.27)) + g (nu 4.026) - ∑ x_1, g (x x_1) -/ ring
  have m (a:ℝ×Space):(L.map fun b=>a.1* -b.1/‖a.2-mi b.2‖).sum=a.1*(∑i,1/‖a.2-mi (x i)‖-BB a.2) := by
    have (b:ℝ×Space):a.1* -b.1/‖a.2-mi b.2‖= -a.1*(b.1*(1/‖a.2-mi b.2‖)):=by ring
    simp only [this];rw [List.sum_map_mul_left,l fun y=>1/‖a.2-mi y‖,BB];/-> ⊢ -a.1 * ((NS fun y => 1 / ‖a.2 - mi y‖) - ∑ i, 1 / ‖a.2 - mi (x i)‖) = a.1 * (∑ i, 1 / ‖a.2 - mi (x i)‖ - NS fun n => 1 / ‖a.2 - mi n‖) -/ ring
  have n:NS (fun y=>∑i,1/‖y-mi (x i)‖-BB y)=∑i,BB (x i)-NS BB := by
    simp only [NS,BB,msy (nu _) (x _),sum_add_distrib,←mul_sum];ring
  change S0.potential x+1*((L.map fun a=>(L.map fun b=>a.1* -b.1/‖a.2-mi b.2‖).sum).sum/2)=_
  --> ⊢ S0.potential x + 1 * ((List.map (fun a => (List.map (fun b => a.1 * -b.1 / ‖a.2 - mi b.2‖) L).sum) L).sum / 2) = …
  simp only [m]
  --> ⊢ S0.potential x + 1 * ((List.map (fun a => a.1 * (∑ i, 1 / ‖a.2 - mi (x i)‖ - BB a.2)) L).sum / 2) = …
  rw [l fun y=>∑i,1/‖y-mi (x i)‖-BB y,n,V0]
  --> ⊢ U NR (vv 0) 1 x + 1 * ((∑ i, BB (x i) - NS BB - ∑ i, (∑ i_1, 1 / ‖x i - mi (x i_1)‖ - BB (x i))) / 2) = …
  simp only [U,IM,vv,Pi.one_apply,sum_add_distrib,sum_sub_distrib,←mul_sum];/-> ⊢ NR + (1 * (0 * ∑ i, BB (x i) - ∑ x_1, AA (x x_1)) + 1 * 1 / 2 * ∑ i, ∑ i_1, 1 / ‖x i - x i_1‖) + 1 * ((∑ i, BB (x i) - NS BB - (∑ x_1, ∑ i, 1 / ‖x x_1 - mi (x i)‖ - ∑ i, BB (x i))) / 2) = NR - NS BB / 2 + (1 * (1 * ∑ i, BB (x i) - ∑ x_1, AA (x x_1)) + 1 * 1 / 2 * ∑ i, ∑ i_1, 1 / ‖x i - x i_1‖) - 1 / 2 * ∑ i, ∑ i_1, 1 / ‖x i - mi (x i_1)‖ -/ ring
lemma J0 {f} (t:T f):J f S0.potential:=by rw [funext V0];/-> ⊢ J f (U NR (vv 0) 1) -/ exact Ul (vl 0) _ _ f t
lemma J1 {f} (t:T f) (u:Up f):J f S1.potential:=by
  rw [funext V1]
  --> ⊢ J f fun x => U (NR - NS BB / 2) (vv 1) 1 x - IM x
  refine J.sub (Ul (vl 1) _ _ f t) (J.sum fun i=>J.sum fun j=>J.mul ?_ _)
  --> i j : I  ⊢ J f fun x => 1 / ‖x i - mi (x j)‖
  have:=t.d.continuous
  --> this : Continuous f
  have:Continuous mi:=by unfold mi;/-> ⊢ Continuous fun y => !₂[y.ofLp 0, y.ofLp 1, -y.ofLp 2] -/ fun_prop
  refine Integrable.mono' (t.z u i) (Measurable.aestronglyMeasurable (by fun_prop)) (.of_forall fun x=>?_)
  --> x : X  ⊢ ‖(fun x => 1 / ‖x i - mi (x j)‖) x * f x ^ 2‖ ≤ (fun x => 1 / (x i).ofLp 2) x * f x ^ 2
  by_cases z:f x=0
  --> z : f x = 0
  · simp [z]
  --> z : ¬f x = 0
  have a:=u x z i;have b:=u x z j
  --> a : 0 < (x i).ofLp 2;  b : 0 < (x j).ofLp 2
  rw [Real.norm_of_nonneg (by positivity)]
  --> ⊢ (fun x => 1 / ‖x i - mi (x j)‖) x * f x ^ 2 ≤ (fun x => 1 / (x i).ofLp 2) x * f x ^ 2
  exact mul_le_mul_of_nonneg_right ((mz _ _ (by linarith)).trans (one_div_le_one_div_of_le a (by linarith))) (sq_nonneg _)
lemma en (S:Particles 13) (m:∀i,S.mass i=1) (f):S.energy f=∫x,q S.potential f x := by
  simp only [Particles.energy,kinetic,m,mul_one,q,K,D,ee]
lemma pos (S:Particles 13) (m:∀i,S.mass i=1) (al:∀f,Pauli 7 f→Up f→S.Allowed f) (j:∀f,T f→Up f→J f S.potential) {E V} (l:LI V) (b:∀x,S.potential x≤V x+E) (h:∀f,S.IsState f→E≤S.energy f):Pos V := by
  intro f t p u
  --> f : X → ℝ;  t : T f;  p : Pauli 7 f;  u : Up f  ⊢ 0 ≤ ∫ (x : X), q V f x
  rcases (integral_nonneg (μ:=volume) (f:=fun x=>f x^2) fun x=>sq_nonneg (f x)).eq_or_lt with z|z
  --> z : 0 = ∫ (x : X), f x ^ 2
  · have a:=(integral_eq_zero_iff_of_nonneg (fun x=>sq_nonneg (f x)) t.i).1 z.symm
    --> a : (fun x => f x ^ 2) =ᵐ[volume] 0
    have a:=Measure.eq_of_ae_eq a (t.d.continuous.pow 2) continuous_const
    --> a : (fun x => f x ^ 2) = 0
    obtain rfl:f=fun _=>0:=funext fun x=>by simpa using congrFun a x
    --> t : T fun x => 0;  p : Pauli 7 fun x => 0;  u : Up fun x => 0;  z : 0 = ∫ (x : X), (fun x => 0) x ^ 2
    --> a✝ : (fun x => (fun x => 0) x ^ 2) =ᵐ[volume] 0;  a : (fun x => (fun x => 0) x ^ 2) = 0
    --> ⊢ 0 ≤ ∫ (x : X), q V (fun x => 0) x
    simp [q,K,D]
  --> z : 0 < ∫ (x : X), f x ^ 2
  obtain ⟨c,n⟩:∃c:ℝ,c^2*(∫x,f x^2)=1:=⟨(√(∫x,f x^2))⁻¹,by rw [inv_pow,Real.sq_sqrt z.le,inv_mul_cancel₀ z.ne']⟩
  have a:=h (fun x=>c*f x) ⟨contDiff_const.mul t.s,t.c.mul_left,al _ (fun i j a b x=>by simp [p i j a b x]) (fun x h=>u x (right_ne_zero_of_mul h)),by simp only [mul_pow,integral_const_mul,n]⟩
  --> a : E ≤ S.energy fun x => c * f x
  have e (x):q S.potential (fun x=>c*f x) x=c^2*q S.potential f x:=by
    simp [q,K,D,fderiv_const_mul (t.d x),mul_pow,mul_div_assoc,←mul_sum];/-> ⊢ c ^ 2 * ∑ i, ∑ i_1, (fderiv ℝ f x) (ee i i_1) ^ 2 / 2 + S.potential x * (c ^ 2 * f x ^ 2) = c ^ 2 * (∑ i, ∑ k, (fderiv ℝ f x) (ee i k) ^ 2 / 2 + S.potential x * f x ^ 2) -/ ring
  simp only [en S m,e,integral_const_mul] at a
  --> a : E ≤ c ^ 2 * ∫ (a : X), q S.potential f a
  have k:∫x,q S.potential f x≤∫x,q V f x+E*f x^2:=integral_mono (t.qi (j f t u)) ((t.qi (l f t)).add (t.j E)) fun x=>by
    --> x : X  ⊢ q S.potential f x ≤ q V f x + E * f x ^ 2
    simp only [q];/-> ⊢ ∑ i, K f i x + S.potential x * f x ^ 2 ≤ ∑ i, K f i x + V x * f x ^ 2 + E * f x ^ 2 -/ nlinarith [b x,sq_nonneg (f x)]
  rw [integral_add (t.qi (l f t)) (t.i.const_mul E),integral_const_mul] at k
  --> k : ∫ (x : X), q S.potential f x ≤ (∫ (a : X), q V f a) + E * ∫ (a : X), f a ^ 2
  have:=mul_le_mul_of_nonneg_right a z.le
  --> this : E * ∫ (x : X), f x ^ 2 ≤ (c ^ 2 * ∫ (a : X), q S.potential f a) * ∫ (x : X), f x ^ 2
  rw [mul_right_comm,n] at this
  --> this : E * ∫ (x : X), f x ^ 2 ≤ 1 * ∫ (a : X), q S.potential f a
  linarith
lemma piece {c k f} (k1:k≤1) (P:Pos (U c (vv k) 1)) (t:T f) (p:Pauli 7 f) (s) (H:I→X→ℝ)
 (j:∀i,J (fun x=>F s x*f x) (H i)) (h:∀i,0≤∫x,K (fun x=>F s x*f x) i x+H i x*(F s x*f x)^2):
 0≤∫x,q (fun x=>U c (vv k) (fun i=>nb (s i)) x+∑i,(1-nb (s i))*H i x) (fun x=>F s x*f x) x := by
  have r:=remove (s:=s) P (vl k) (by
    --> ⊢ ∀ (y : Space), 0 < y.ofLp 2 → vv k y ≤ 13 / y.ofLp 2
    intro y h
    --> y : Space;  h : 0 < y.ofLp 2
    have:13*(1/(15+y 2))≤13/y 2:=by rw [mul_one_div];gcongr;/-> ⊢ y.ofLp 2 ≤ 15 + y.ofLp 2 -/ linarith
    unfold vv;nlinarith [A0 y,B0 y,Bl y h.le]) (t.f s) (by
    --> ⊢ PP s fun x => F s x * f x
    intro i j a b c x
    --> P : Pos (U c✝ (vv k) 1);  i j : I;  a : i ≠ j;  b : ↑i < 7 ↔ ↑j < 7;  c : s i = s j;  x : I → Space
    --> ⊢ (fun x => F s x * f x) (x ∘ ⇑(Equiv.swap i j)) = -(fun x => F s x * f x) x
    have:F s (x∘Equiv.swap i j)=F s x:=Fintype.prod_equiv (Equiv.swap i j) _ _ fun r=>by rw [Equiv.apply_swap_eq_self c];/-> r : I  ⊢ ch (s r) (((x ∘ ⇑(Equiv.swap i j)) r).ofLp 2) = ch (s r) ((x ((Equiv.swap i j) r)).ofLp 2) -/ rfl
    simp [this,p i j a b x]) (by
    --> ⊢ ∀ (x : X), F s x * f x ≠ 0 → ∀ (i : I), s i = true → 0 < (x i).ofLp 2
    intro x z i b;by_contra! n
    --> x : X;  z : F s x * f x ≠ 0;  i : I;  b : s i = true;  n : (x i).ofLp 2 ≤ 0  ⊢ False
    exact left_ne_zero_of_mul z (prod_eq_zero (mem_univ i) (by simp [ch,b,th0 _ n])))
  --> r : 0 ≤ ∫ (x : X), ∑ i, nb (s i) * K (fun x => F s x * f x) i x + U c (vv k) (fun i => nb (s i)) x * (F s x * f x) ^ 2
  let B (i x):=(1-nb (s i))*(K (fun x=>F s x*f x) i x+H i x*(F s x*f x)^2)
  have bi (i) (_:i∈(univ:Finset I)):Integrable (B i):=(((t.f s).k i).add (j i)).const_mul _
  have b:0≤∫x,∑i,B i x:=by
    rw [integral_finset_sum _ bi]
    --> ⊢ 0 ≤ ∑ i, ∫ (a : X), B i a
    refine sum_nonneg fun i _=>?_
    --> i : I;  x✝ : i ∈ univ  ⊢ 0 ≤ ∫ (a : X), B i a
    unfold B;rw [integral_const_mul]
    --> ⊢ 0 ≤ (1 - nb (s i)) * ∫ (a : X), K (fun x => F s x * f x) i a + H i a * (F s a * f a) ^ 2
    exact mul_nonneg (by cases s i <;> simp [nb]) (h i)
  refine (add_nonneg r b).trans_eq ?_
  --> ⊢ (∫ (x : X), ∑ i, nb (s i) * K (fun x => F s x * f x) i x + U c (vv k) (fun i => nb (s i)) x * (F s x * f x) ^ 2) + ∫ (x : X), ∑ i, B i x = …
  rw [←integral_add _ (integrable_finset_sum _ bi)]
  --> ⊢ ∫ (a : X), ∑ i, nb (s i) * K (fun x => F s x * f x) i a + U c (vv k) (fun i => nb (s i)) a * (F s a * f a) ^ 2 + ∑ i, B i a = …
  · congr 1;funext x
    --> x : X
    --> ⊢ ∑ i, nb (s i) * K (fun x => F s x * f x) i x + U c (vv k) (fun i => nb (s i)) x * (F s x * f x) ^ 2 + ∑ i, B i x = …
    simp only [q,B,sub_mul,one_mul,mul_add,add_mul,sum_add_distrib,sum_sub_distrib,sum_mul,mul_assoc];/-> ⊢ … + (∑ x_1, K (fun x => F s x * f x) x_1 x - ∑ x_1, nb (s x_1) * K (fun x => F s x * f x) x_1 x + (∑ x_1, H x_1 x * (F s x * f x) ^ 2 - ∑ x_1, nb (s x_1) * (H x_1 x * (F s x * f x) ^ 2))) = ∑ x_1, K (fun x => F s x * f x) x_1 x + (U c (vv k) (fun i => nb (s i)) x * (F s x * f x) ^ 2 + (∑ i, H i x * (F s x * f x) ^ 2 - ∑ x_1, nb (s x_1) * (H x_1 x * (F s x * f x) ^ 2))) -/ ring
  --> ⊢ Integrable (fun x => …) volume
  · exact (integrable_finset_sum _ fun i _=>((t.f s).k i).const_mul _).add (Ul (vl k) _ _ _ (t.f s))
lemma pair (a b:Space) (p:0<a 2) (r:0<b 2) (n:a≠b):w (a 2)*w (b 2)/2*(1/‖a-b‖)+1/2*(1/‖a-mi b‖)≤1/2*(1/‖a-b‖)+0.14283/8*(w (a 2)+w (b 2)) := by
  have h:1/‖a-mi b‖≤1/‖a-b‖:=one_div_le_one_div_of_le (norm_pos_iff.2 (sub_ne_zero.2 n)) (le_of_sq_le_sq (by rw [nsq];nlinarith) (norm_nonneg _))
  have x:=w0 (a 2);have y:=w0 (b 2)
  --> x : 0 ≤ w (a.ofLp 2);  y : 0 ≤ w (b.ofLp 2)
  have k:w (a 2)*w (b 2)*(1/‖a-mi b‖)≤0.14283/4*(w (a 2)+w (b 2)):=by
    grw [mz a b (by linarith)]
    --> ⊢ w (a.ofLp 2) * w (b.ofLp 2) * (1 / (a.ofLp 2 + b.ofLp 2)) ≤ 0.14283 / 4 * (w (a.ofLp 2) + w (b.ofLp 2))
    rw [mul_one_div,div_le_iff₀ (by linarith)]
    --> ⊢ w (a.ofLp 2) * w (b.ofLp 2) ≤ 0.14283 / 4 * (w (a.ofLp 2) + w (b.ofLp 2)) * (a.ofLp 2 + b.ofLp 2)
    nlinarith [mul_le_mul_of_nonneg_left (add_le_add (ok _ p.le).1 (ok _ r.le).1) (add_nonneg x y),sq_nonneg (w (a 2)-w (b 2))]
  have:=mul_le_one₀ (w1 (a 2)) y (w1 _)
  --> this : w (a.ofLp 2) * w (b.ofLp 2) ≤ 1
  linarith [mul_le_mul_of_nonneg_left h (sub_nonneg.2 this)]
lemma low (E) (h:∀f,S0.IsState f→E≤S0.energy f) (f) (s:S1.IsState f):E-10.18780≤S1.energy f := by
  have P:=pos S0 (fun _=>rfl) (fun _ p _=>p) (fun _ t _=>J0 t) (Ul (vl 0) (NR-E) 1) (fun x=>by rw [V0];unfold U;linarith) h
  --> P : Pos (U (NR - E) (vv 0) 1)
  obtain ⟨a,b,⟨p,u⟩,n⟩:=s
  --> a : ContDiff ℝ (↑⊤) f;  b : HasCompactSupport f;  n : ∫ (x : Fin 13 → Space), f x ^ 2 = 1
  --> p : ((molecule 13 7 nuclei).perturb fun x => 1 * imageEnergy nuclei x).Allowed f
  --> u : ∀ (x : Fin 13 → Space), f x ≠ 0 → ∀ (i : Fin 13), x i ∈ {r | 0 < r.ofLp 2}
  have t:T f:=⟨a,b⟩
  replace u:Up f:=u
  have us (s):Up fun x=>F s x*f x:=fun x h=>u x (right_ne_zero_of_mul h)
  have j:=fun s i=>((t.f s).j (1/32)).sub (((t.f s).z (us s) i).mul (1/4))
  --> j : ∀ (s : I → Bool) (i : I), J (fun x => F s x * f x) fun x => 1 / 32 - 1 / 4 * (1 / (x i).ofLp 2)
  have:=ims (E-10.18780) t (J1 t u) (fun s=>J.add (Ul (vl 0) (NR-E) (fun i=>nb (s i)) _ (t.f s)) (J.sum fun i=>(j s i).mul (1-nb (s i))))
    (fun s=>piece zero_le_one P t p s _ (j s) (hardy (t.f s) (us s)))
    (fun x=>(avu _ _ x).add (Av.sum fun i=>((avc x 1).sub (avn x i)).mul _)) ?_
  --> this : (E - 10.18780) * ∫ (x : X), f x ^ 2 ≤ ∫ (x : X), q S1.potential f x
  · rwa [n,mul_one,←en S1 fun _=>rfl] at this
  --> ⊢ ∀ (x : X), (∀ (i j : I), i ≠ j → x i ≠ x j) → f x ≠ 0 → U (NR - E) (vv 0) (fun i => w ((x i).ofLp 2)) x + ∑ i, (1 - w ((x i).ofLp 2)) * (1 / 32 - 1 / 4 * (1 / (x i).ofLp 2)) + 0.2509 + (E - 10.18780) ≤ S1.potential x
  intro x inj z
  --> x : X;  inj : ∀ (i j : I), i ≠ j → x i ≠ x j;  z : f x ≠ 0
  have one (i):w (x i 2)*vv 0 (x i)+(1-w (x i 2))*(1/32-1/4*(1/x i 2))+1/4*(1/x i 2)+3*0.14283*w (x i 2)≤vv 1 (x i)+0.54771:=by
    have p:=u x z i
    --> p : 0 < (x i).ofLp 2
    obtain ⟨a,b,_⟩:=ok _ p.le
    --> a : w ((x i).ofLp 2) ≤ 0.14283 * (x i).ofLp 2
    --> b : 13 / 4 * 0.14283 * w ((x i).ofLp 2) + (1 - w ((x i).ofLp 2)) * (13 * (1 / (15 - (x i).ofLp 2) - 1 / (15 + (x i).ofLp 2)) + 67e-3) ≤ 0.54771
    --> right✝ : (1 - w ((x i).ofLp 2)) * (13 * (1 / (15 - (x i).ofLp 2))) + w ((x i).ofLp 2) * (13 * (1 / (15 + (x i).ofLp 2))) ≤ 0.97600
    have c:w (x i 2)*(1/x i 2)≤0.14283:=by rwa [mul_one_div,div_le_iff₀ p]
    unfold vv
    --> ⊢ w ((x i).ofLp 2) * (0 * BB (x i) - AA (x i)) + … + 1 / 4 * (1 / (x i).ofLp 2) + 3 * 0.14283 * w ((x i).ofLp 2) ≤ 1 * BB (x i) - AA (x i) + 0.54771
    rcases le_total 8 (x i 2) with r|r
    --> r : 8 ≤ (x i).ofLp 2
    · have e:w (x i 2)=1:=by simp [w,th8 _ r]
      rw [e] at c ⊢;/-> c : 1 * (1 / (x i).ofLp 2) ≤ 0.14283  ⊢ 1 * (0 * BB (x i) - AA (x i)) + (1 - 1) * … + 1 / 4 * (1 / (x i).ofLp 2) + 3 * 0.14283 * 1 ≤ 1 * BB (x i) - AA (x i) + 0.54771 -/ linarith [B0 (x i)]
    --> r : (x i).ofLp 2 ≤ 8
    · linarith [mul_le_mul_of_nonneg_left (ABl _ p.le r) (sub_nonneg.2 (w1 (x i 2))),w1 (x i 2),mul_nonneg (w0 (x i 2)) (B0 (x i))]
  have two (i j):w (x i 2)*w (x j 2)/2*(1/‖x i-x j‖)+1/2*(1/‖x i-mi (x j)‖)≤1/2*(1/‖x i-x j‖)+0.14283/8*(w (x i 2)+w (x j 2))+if i=j then 1/4*(1/x i 2)-0.14283/4*w (x i 2) else 0:=by
    have p:=u x z i
    --> p : 0 < (x i).ofLp 2
    split_ifs with e
    --> e : i = j  ⊢ … ≤ … + (1 / 4 * (1 / (x i).ofLp 2) - 0.14283 / 4 * w ((x i).ofLp 2))
    · subst e
      --> j : ∀ (s : I → Bool) (i : I), J (fun x => F s x * f x) fun x => 1 / 32 - 1 / 4 * (1 / (x i).ofLp 2)
      --> ⊢ w ((x i).ofLp 2) * w ((x i).ofLp 2) / 2 * (1 / ‖x i - x i‖) + 1 / 2 * (1 / ‖x i - mi (x i)‖) ≤ 1 / 2 * (1 / ‖x i - x i‖) + 0.14283 / 8 * (w ((x i).ofLp 2) + w ((x i).ofLp 2)) + …
      have:=(mz (x i) (x i) (by linarith)).trans_eq (show _=1/2*(1/x i 2) by ring)
      --> this : 1 / ‖x i - mi (x i)‖ ≤ 1 / 2 * (1 / (x i).ofLp 2)
      simp only [sub_self,norm_zero,div_zero];/-> ⊢ … * 0 + 1 / 2 * (1 / ‖x i - mi (x i)‖) ≤ 1 / 2 * 0 + … + … -/ linarith
    --> e : ¬i = j
    --> ⊢ w ((x i).ofLp 2) * w ((x j).ofLp 2) / 2 * (1 / ‖x i - x j‖) + 1 / 2 * (1 / ‖x i - mi (x j)‖) ≤ 1 / 2 * (1 / ‖x i - x j‖) + 0.14283 / 8 * (w ((x i).ofLp 2) + w ((x j).ofLp 2)) + 0
    · linarith [pair _ _ p (u x z j) (inj i j e)]
  have a:=sum_le_sum (s:=univ) fun i _=>one i
  --> a : ∑ i, (w ((x i).ofLp 2) * vv 0 (x i) + (1 - w ((x i).ofLp 2)) * (1 / 32 - 1 / 4 * (1 / (x i).ofLp 2)) + 1 / 4 * (1 / (x i).ofLp 2) + 3 * 0.14283 * w ((x i).ofLp 2)) ≤ ∑ i, (vv 1 (x i) + 0.54771)
  have b:=sum_le_sum (s:=univ) fun i _=>sum_le_sum (s:=univ) fun j _=>two i j
  --> b : ∑ i, ∑ i_1, (w ((x i).ofLp 2) * w ((x i_1).ofLp 2) / 2 * (1 / ‖x i - x i_1‖) + 1 / 2 * (1 / ‖x i - mi (x i_1)‖)) ≤ ∑ i, ∑ i_1, (1 / 2 * (1 / ‖x i - x i_1‖) + 0.14283 / 8 * (w ((x i).ofLp 2) + w ((x i_1).ofLp 2)) + if i = i_1 then 1 / 4 * (1 / (x i).ofLp 2) - 0.14283 / 4 * w ((x i).ofLp 2) else 0)
  simp only [V1,U,IM,Pi.one_apply,one_mul,sum_add_distrib,sum_sub_distrib,sum_ite_eq,mem_univ,if_true,←mul_sum,sum_const,card_univ,Fintype.card_fin,nsmul_eq_mul,Nat.cast_ofNat] at a b ⊢
  --> a : ∑ x_1, w ((x x_1).ofLp 2) * vv 0 (x x_1) + ∑ x_1, (1 - w ((x x_1).ofLp 2)) * (1 / 32 - 1 / 4 * (1 / (x x_1).ofLp 2)) + 1 / 4 * ∑ i, 1 / (x i).ofLp 2 + 3 * 0.14283 * ∑ i, w ((x i).ofLp 2) ≤ ∑ x_1, vv 1 (x x_1) + 13 * 0.54771
  --> b : ∑ x_1, ∑ x_2, w ((x x_1).ofLp 2) * w ((x x_2).ofLp 2) / 2 * (1 / ‖x x_1 - x x_2‖) + 1 / 2 * ∑ i, ∑ i_1, 1 / ‖x i - mi (x i_1)‖ ≤ 1 / 2 * ∑ i, ∑ i_1, 1 / ‖x i - x i_1‖ + 0.14283 / 8 * (13 * ∑ x_1, w ((x x_1).ofLp 2) + 13 * ∑ x_1, w ((x x_1).ofLp 2)) + (1 / 4 * ∑ i, 1 / (x i).ofLp 2 - 0.14283 / 4 * ∑ x_1, w ((x x_1).ofLp 2))
  --> ⊢ NR - E + (∑ x_1, w ((x x_1).ofLp 2) * vv 0 (x x_1) + ∑ x_1, ∑ x_2, w ((x x_1).ofLp 2) * w ((x x_2).ofLp 2) / 2 * (1 / ‖x x_1 - x x_2‖)) + ∑ x_1, (1 - w ((x x_1).ofLp 2)) * (1 / 32 - 1 / 4 * (1 / (x x_1).ofLp 2)) + 0.2509 + (E - 10.18780) ≤ NR - NS BB / 2 + (∑ x_1, vv 1 (x x_1) + 1 / 2 * ∑ i, ∑ i_1, 1 / ‖x i - x i_1‖) - 1 / 2 * ∑ i, ∑ i_1, 1 / ‖x i - mi (x i_1)‖
  linarith [CN.2]
lemma upp (E) (h:∀f,S1.IsState f→E≤S1.energy f) (f) (s:S0.IsState f):E-10.13890≤S0.energy f := by
  have P:=pos S1 (fun _=>rfl) (fun _ p u=>⟨p,u⟩) (fun _=>J1) (Ul (vl 1) (NR-NS BB/2-E) 1) (fun x=>by
    --> x : Fin 13 → Space  ⊢ S1.potential x ≤ U (NR - NS BB / 2 - E) (vv 1) 1 x + E
    have:0≤IM x:=by unfold IM;/-> ⊢ 0 ≤ ∑ i, ∑ j, 1 / 2 * (1 / ‖x i - mi (x j)‖) -/ positivity
    rw [V1];unfold U;linarith) h
  --> P : Pos (U (NR - NS BB / 2 - E) (vv 1) 1)
  obtain ⟨a,b,p,n⟩:=s
  --> a : ContDiff ℝ (↑⊤) f;  b : HasCompactSupport f;  p : S0.Allowed f
  --> n : ∫ (x : Fin 13 → Space), f x ^ 2 = 1
  have t:T f:=⟨a,b⟩
  have:=ims (E-10.13890) t (J0 t) (fun s=>Ul (vl 1) (NR-NS BB/2-E) (fun i=>nb (s i)) _ (t.f s))
    (fun s=>by simpa only [mul_zero,sum_const_zero,add_zero] using piece le_rfl P t p s (fun _ _=>0) (fun _=>(t.f s).j 0) (fun i=>integral_nonneg fun x=>by simp [K0]))
    (avu _ _) ?_
  --> this : (E - 10.13890) * ∫ (x : X), f x ^ 2 ≤ ∫ (x : X), q S0.potential f x
  · rwa [n,mul_one,←en S0 fun _=>rfl] at this
  --> ⊢ ∀ (x : X), (∀ (i j : I), i ≠ j → x i ≠ x j) → f x ≠ 0 → U (NR - NS BB / 2 - E) (vv 1) (fun i => w ((x i).ofLp 2)) x + 0.2509 + (E - 10.13890) ≤ S0.potential x
  intro x _ _
  --> x : X;  a✝¹ : ∀ (i j : I), i ≠ j → x i ≠ x j;  a✝ : f x ≠ 0
  have one (y:Space):w (y 2)*vv 1 y≤vv 0 y+0.97600:=by
    unfold vv
    --> ⊢ w (y.ofLp 2) * (1 * BB y - AA y) ≤ 0 * BB y - AA y + 0.97600
    rcases le_total (y 2) 0 with p|p
    --> p : y.ofLp 2 ≤ 0
    · have e:w (y 2)=0:=by simp [w,th0 _ p]
      have:1/(15-y 2)≤1/15:=by gcongr;/-> ⊢ 15 ≤ 15 - y.ofLp 2 -/ linarith
      rw [e];/-> ⊢ 0 * (1 * BB y - AA y) ≤ 0 * BB y - AA y + 0.97600 -/ linarith [Al y (by linarith)]
    --> p : 0 ≤ y.ofLp 2
    have a:=(ok _ p).2.2
    --> a : (1 - w (y.ofLp 2)) * (13 * (1 / (15 - y.ofLp 2))) + w (y.ofLp 2) * (13 * (1 / (15 + y.ofLp 2))) ≤ 0.97600
    have b:=mul_le_mul_of_nonneg_left (Bl y p) (w0 (y 2))
    --> b : w (y.ofLp 2) * BB y ≤ w (y.ofLp 2) * (13 * (1 / (15 + y.ofLp 2)))
    rcases le_total 8 (y 2) with r|r
    --> r : 8 ≤ y.ofLp 2
    · have e:w (y 2)=1:=by simp [w,th8 _ r]
      rw [e] at a b ⊢;/-> a : (1 - 1) * (13 * (1 / (15 - y.ofLp 2))) + 1 * (13 * (1 / (15 + y.ofLp 2))) ≤ 0.97600;  b : 1 * BB y ≤ 1 * (13 * (1 / (15 + y.ofLp 2)))  ⊢ 1 * (1 * BB y - AA y) ≤ 0 * BB y - AA y + 0.97600 -/ linarith
    --> r : y.ofLp 2 ≤ 8
    · linarith [mul_le_mul_of_nonneg_left (Al y r) (sub_nonneg.2 (w1 (y 2)))]
  have a:=sum_le_sum (s:=univ) fun i _=>one (x i)
  --> a : ∑ i, w ((x i).ofLp 2) * vv 1 (x i) ≤ ∑ i, (vv 0 (x i) + 0.97600)
  have b:∑i,∑j,w (x i 2)*w (x j 2)/2*(1/‖x i-x j‖)≤∑i,∑j,1/2*(1/‖x i-x j‖):=by
    gcongr;/-> i : I;  a✝¹ : i ∈ univ;  j : I;  a✝ : j ∈ univ  ⊢ w ((x i).ofLp 2) * w ((x j).ofLp 2) ≤ 1 -/ exact mul_le_one₀ (w1 _) (w0 _) (w1 _)
  simp only [V0,U,Pi.one_apply,one_mul,sum_add_distrib,sum_const,card_univ,Fintype.card_fin,nsmul_eq_mul,Nat.cast_ofNat] at a ⊢
  --> a : ∑ x_1, w ((x x_1).ofLp 2) * vv 1 (x x_1) ≤ ∑ x_1, vv 0 (x x_1) + 13 * 0.97600
  --> ⊢ NR - NS BB / 2 - E + (∑ x_1, w ((x x_1).ofLp 2) * vv 1 (x x_1) + ∑ x_1, ∑ x_2, w ((x x_1).ofLp 2) * w ((x x_2).ofLp 2) / 2 * (1 / ‖x x_1 - x x_2‖)) + 0.2509 + (E - 10.13890) ≤ NR + (∑ x_1, vv 0 (x x_1) + ∑ x_1, ∑ x_2, 1 / 2 * (1 / ‖x x_1 - x x_2‖))
  linarith [CN.1]
lemma fin {A B:Set ℝ} {a b:ℝ} (a0:0≤a) (b0:0≤b) (h:∀E∈lowerBounds A,E-a∈lowerBounds B) (k:∀E∈lowerBounds B,E-b∈lowerBounds A):sInf A-a≤ sInf B := by
  rcases B.eq_empty_or_nonempty with rfl|n
  · have:A=∅:=Set.eq_empty_of_forall_notMem fun x m=>by linarith [k (x+b+1) (by simp) m]
    simp [this,a0]
  by_cases d:BddBelow A
  · exact le_csInf n (h _ fun _ m=>csInf_le d m)
  rw [Real.sInf_of_not_bddBelow d,Real.sInf_of_not_bddBelow fun ⟨E,e⟩=>d ⟨_,k E e⟩];linarith
theorem main : Facts → Claim (-10.18780) ∧ ¬Claim (10.13891) := by
  intro _
  --> a✝ : Facts
  have c {S R:Particles 13} {a:ℝ} (h:∀E,(∀f,S.IsState f→E≤S.energy f)→∀f,R.IsState f→E-a≤R.energy f):∀E∈lowerBounds (S.energy '' {f|S.IsState f}),E-a∈lowerBounds (R.energy '' {f|R.IsState f}):=by
    rintro E e _ ⟨f,s,rfl⟩;/-> E : ℝ;  e : E ∈ lowerBounds (S.energy '' {f | S.IsState f});  f : (Fin 13 → Space) → ℝ;  s : f ∈ {f | R.IsState f}  ⊢ E - a ≤ R.energy f -/ exact h E (fun g t=>e ⟨g,t,rfl⟩) f s
  have a:S0.groundEnergy-10.18780≤S1.groundEnergy:=fin (by norm_num) (by norm_num) (c low) (c upp)
  have b:S1.groundEnergy-10.13890≤S0.groundEnergy:=fin (by norm_num) (by norm_num) (c upp) (c low)
  have:quantity=S1.groundEnergy-S0.groundEnergy:=rfl
  unfold Claim;/-> ⊢ -10.18780 ≤ quantity ∧ ¬10.13891 ≤ quantity -/ constructor <;> linarith
end
```
